# A baryon of three different quarks: bounds proved in Lean

## Problem

I want a rigorous lower bound on the ground-state energy of a baryon made of a strange, a charm and a bottom quark, in a nonrelativistic model with a power-law potential of Martin's form. The masses are 0.518, 1.8 and 5.174 GeV, and each pair has the potential 3.435 r^0.1 GeV, with r in GeV⁻¹ and ħ = c = 1. The energy leaves out the rest masses and the potential's additive constant. The known value, from my own variational calculation with Laguerre functions of the three distances, is 11.640318325 GeV.

Please use the optimized Hall–Post inequality of Basdevant, Martin, Richard and Wu, which bounds a three-body energy by a sum of two-body energies and so relates baryons to mesons. I want the tightest bound that this approach can give.

## Result

The exact value is 11.64031832567317461281533446380792950628034235267844152273806825505245060049570… The proved lower and upper bounds agree to 129 decimal places. The bounds differ by 7.6e-132 of the upper one. The known value quoted above is only approximate. The proof may go beyond the method asked for, which alone could give a much weaker bound.

## The claim in Lean 4

```lean
import Mathlib

open MeasureTheory

abbrev Space := EuclideanSpace ℝ (Fin 3)

/-- The mass of the first quark, in GeV. -/
noncomputable def firstMass : ℝ := 0.518

/-- The mass of the second quark, in GeV. -/
noncomputable def secondMass : ℝ := 1.8

/-- The mass of the third quark, in GeV. -/
noncomputable def thirdMass : ℝ := 5.174

/-- The power of the distance in the pair potential. -/
noncomputable def power : ℝ := 0.1

noncomputable def kinetic {N : ℕ} (mass : Fin N → ℝ) (ψ : (Fin N → Space) → ℝ)
    (x : Fin N → Space) : ℝ :=
  ∑ i, ∑ k, fderiv ℝ ψ x (Pi.single i (EuclideanSpace.single k 1)) ^ 2 / (2 * mass i)

/-- Every state of `N` moving particles with potential energy `V` has energy at least `E`. -/
def EnergyAtLeast (N : ℕ) (mass : Fin N → ℝ) (V : (Fin N → Space) → ℝ) (E : ℝ) : Prop :=
  ∀ ψ : (Fin N → Space) → ℝ, ContDiff ℝ (⊤ : ℕ∞) ψ → HasCompactSupport ψ →
    E * ∫ x, ψ x ^ 2 ≤ ∫ x, (kinetic mass ψ x + V x * ψ x ^ 2)

/-- The sum of a function of distance over all pairs of particles. -/
noncomputable def pairSum {N : ℕ} (v : ℝ → ℝ) (x : Fin N → Space) : ℝ :=
  ∑ i, ∑ j ∈ Finset.Iio i, v ‖x i - x j‖

def Claim (bound : ℝ) : Prop :=
  EnergyAtLeast 3 ![firstMass, secondMass, thirdMass] (pairSum fun r => 3.435 * r ^ power) bound
```

## Numerical facts

These assertions were checked in ball arithmetic. The proof assumes them, as the proposition `Facts` about exact real numbers, with their definitions in the namespace `Numerics`. A body of `...` stands for an array in the certificate.

```python
bits = 1280

m0 = 0.518
m1 = 1.8
m2 = 5.174
pp = 0.1
lower = 11.640318325673174612815334463807929506280342352678441522738068255052450600495709351976995954600284292169871168285485662438600081539685123

def powr(x: Real, y: Real) -> Real:
    return exp(log(x) * y)

def knob(i: Nat) -> Real: ...

# ---- 1. The two-body inequality  -Laplacian + lam r^p - eta / r + mix kap^5 |Gaussian><Gaussian| >= level.
# It follows from a Riccati inequality for a radial field, which is checked on cells and on the tail.
kap = knob(0)
mix = knob(1)
eta = knob(2)
lam = knob(3)
level = knob(4)

def poles() -> Nat: ...
def cells() -> Nat: ...
def fc(k: Nat) -> Real: ...
def fb(k: Nat) -> Real: ...
def fn(k: Nat) -> Nat: ...

def edge(j: Nat) -> Real:
    return 0 if j == 0 else exp(knob(5) + knob(6) * log(j / (real(cells()) + 1 - j)))

def field(r: Real) -> Real:
    return eta / 2 + sum(fc(k) * (1 - fb(k) * (1 / (r + fb(k)))) ** (fn(k) + 1) for k in range(poles()))

def drift(lo: Real, hi: Real, one: Real) -> Real:
    return sum(abs(fc(k)) * ((1 - fb(k) * (one / (hi + fb(k)))) ** (fn(k) + 1) - (1 - fb(k) * (1 / (lo + fb(k)))) ** (fn(k) + 1)) for k in range(poles()))

def divergence(k: Nat, t: Real, s: Real) -> Real:
    return fc(k) * ((1 - fb(k) * s) ** fn(k) * ((real(fn(k)) + 1) * fb(k) * t ** 2 + 2 * t))

def floorOn(lo: Real, hi: Real, one: Real) -> Real:
    return (sum(min(divergence(k, 1 / (lo + fb(k)), one / (hi + fb(k))), divergence(k, one / (hi + fb(k)), 1 / (lo + fb(k)))) for k in range(poles()))
            - (abs(field(lo)) + drift(lo, hi, one)) ** 2 + lam * (powr(lo, pp) if 0 < lo else 0) - level)

def bump(r: Real) -> Real:
    return mix * exp(-((1 - kap ** 2) / 2 * r ** 2))

def cell(lo: Real, hi: Real) -> Real:
    return floorOn(lo, hi, 1) + kap ** 2 * bump(hi) - bump(lo) * (
        abs(field(lo) - (kap ** 2 - 1 / 2) * lo) + drift(lo, hi, 1) + abs(kap ** 2 - 1 / 2) * (hi - lo)) ** 2 / (1 - bump(lo))

def beyond(lo: Real) -> Real:
    return floorOn(lo, lo, 0) - 2 * mix / ((1 - kap ** 2) / 2 * lo) ** 2 * (
        abs(field(lo)) + drift(lo, lo, 0) + abs(kap ** 2 - 1 / 2)) ** 2 / (1 - mix)

scale = knob(7)
assert 0 < m0 and 0 < m1 and 0 < m2 and 0 < scale and 0 < pp
assert (0 < kap and kap < 1 and 0 <= mix and mix < 1 and 0 < lam and all(0 < fb(k) for k in range(poles()))
        and all(0 < cell(edge(j), edge(j + 1)) for j in range(cells())) and 1 < edge(cells()) and 0 < beyond(edge(cells())))

# ---- 2. The Hall-Post decomposition into three two-body Hamiltonians.  Lengths are multiplied by `scale`.
w0 = scale ** 2 / (2 * m0)
w1 = scale ** 2 / (2 * m1)
w2 = scale ** 2 / (2 * m2)
coupling = 3.435 / powr(scale, pp)
sg0 = knob(8)
l1 = knob(9)
l2 = knob(10)
top = knob(11)
eta0 = knob(12)

def ux(i: Nat) -> Real:
    return sg0 if i == 0 else l1 if i == 1 else sg0 - l1

def uy(i: Nat) -> Real:
    return 0 if i == 0 else l2 if i == 1 else -l2

def width(i: Nat) -> Real:
    return sqrt(ux(i) ** 2 + uy(i) ** 2)

def sn(i: Nat) -> Real:
    return ux(i) / width(i)

def cs(i: Nat) -> Real:
    return -uy(i) / width(i)

def strength(i: Nat) -> Real:
    return knob(13 + i)

def push(i: Nat, a: Nat) -> Real:
    return ux(a) * sn(i) - uy(a) * cs(i)

assert (0 < sg0 and 0 < l2 and 0 < top
        and all(0 <= strength(i) and 0 < width(i) and strength(i) * lam <= coupling * powr(width(i), pp)
                and eta0 <= strength(i) * eta * width(i) for i in range(3))
        and psd(2, lambda a, b: w2 + (0 if a != b else w1 if a == 0 else w0) - sum(strength(i) * push(i, a) * push(i, b) for i in range(3)))
        and psd(3, lambda i, j: (top * strength(i) if i == j else 0) - strength(i) * strength(j) * abs(cs(i) * cs(j) + sn(i) * sn(j)))
        and lower <= level * sum(strength(i) for i in range(3)) - mix * kap ** 5 * top)

# ---- 3. The trial function, sum over k of R_k(S) A_k(x, y, z), where S is the perimeter and (x, y, z) = distances / S.
# This part only unpacks its coefficients, cr and ca.  The proof doesn't depend on how they are computed.
upper = 11.640318325673174612815334463807929506280342352678441522738068255052450600495709351976995954600284292169871168285485662438600081539773259

def size(i: Nat) -> Nat: ...
def byte(i: Nat) -> Nat: ...
def column(k: Nat, i: Nat) -> Nat: ...
def radial(n: Nat, i: Nat) -> Nat: ...
def exponent(n: Nat, i: Nat) -> Nat: ...
def function(n: Nat, i: Nat) -> Nat: ...
def line0(r: Nat, i: Nat) -> Nat: ...
def termAt(r: Nat, j: Nat) -> Nat: ...
def mono(n: Nat, i: Nat) -> Nat: ...
def whole(n: Nat, c: Nat) -> Nat: ...
def order(n: Nat, c: Nat) -> Nat: ...

KK = size(0)
NR = size(1)
NA = size(2)
DD = size(3)

def ex(i: Nat, l: Nat) -> Real:
    return i + l * pp

@table(size(23))
def digit(i: Nat) -> Real:
    return real(256) ** i

def number(start: Nat, stride: Nat, n: Nat) -> Real:
    return sum((real(byte(start + i * stride)) - 128) * digit(i) for i in range(n))

@table(KK, NR)
def cr(k: Nat, n: Nat) -> Real:
    return number(column(k, 0) + n, NR, column(k, 1)) * real(2) ** radial(n, 3) / real(2) ** (radial(n, 2) + column(k, 2))

# A_k is a sum over the corners of Legendre polynomials in (y - z) / x times Muentz-Legendre functions of 2 x.
@table(size(4))
def lamb(n: Nat) -> Real:
    return ex(exponent(n, 0), exponent(n, 1))

@table(size(4))
def diagonal(n: Nat) -> Real:
    return prod(lamb(n) + lamb(n - 1 - i) + 1 for i in range(exponent(n, 2))) / prod(lamb(n) - lamb(n - 1 - i) for i in range(exponent(n, 2)))

@table(size(4), size(7))
def muentz(n: Nat, r: Nat) -> Real:
    return 0 if exponent(n, 3) <= r else diagonal(n) if r == 0 else muentz(n, r - 1) * (lamb(n) + lamb(n + r - 1) + 1) / (lamb(n) - lamb(n + r))

@table(KK, size(5))
def amplitude(k: Nat, n: Nat) -> Real:
    return number(column(k, 3) + function(n, 1), size(5), column(k, 4)) * sqrt(2 * lamb(function(n, 0)) + 1) / real(2) ** column(k, 5)

def powerPart(k: Nat, n: Nat) -> Real:
    return sum(muentz(n, function(exponent(n, 4) + r, 0) - n) * amplitude(k, exponent(n, 4) + r) for r in range(exponent(n, 5)))

@table(DD, DD)
def binom(n: Nat, i: Nat) -> Real:
    return choose(n, i)

@table(DD, DD)
def legendre(i: Nat, r: Nat) -> Real:
    return (-1 / 4) ** r * choose(i + 2 * r, r) * choose(2 * i + 2 * r, i + 2 * r) / real(2) ** i

@table(DD, DD, DD)
def krawtchouk(n: Nat, b: Nat, i: Nat) -> Real:
    return 0 if n < b or n < i else binom(n, b) if i == 0 else (0 if b == 0 else krawtchouk(n - 1, b - 1, i - 1)) - krawtchouk(n - 1, b, i - 1)

# Line r belongs to one corner and family, and to the power line0(r, 0) of x.  Then come the degree, the number of
# Legendre polynomials and the family's order.
@table(size(6))
def doubling(r: Nat) -> Real:
    return powr(2, ex(line0(r, 0) + 2 * line0(r, 3), line0(r, 3)))

@table(KK, size(6), DD)
def stage1(k: Nat, r: Nat, j: Nat) -> Real:
    return powerPart(k, termAt(r, j)) * doubling(r) if j < line0(r, 2) else 0

@table(KK, size(6), DD)
def stage2(k: Nat, r: Nat, i: Nat) -> Real:
    return sum(legendre(i, s) * stage1(k, r, i + 2 * s) for s in range((line0(r, 2) + 1 - i) // 2))

@table(KK, size(6), DD)
def stage3(k: Nat, r: Nat, a: Nat) -> Real:
    i = line0(r, 0)
    n = line0(r, 1) - i
    return sum(binom(n - s, a - s) * stage2(k, r + s, i) for s in range(a + 1)) if i < line0(r, 2) and a <= n else 0

def piece(k: Nat, r: Nat, a: Nat, b: Nat) -> Real:
    n = line0(r, 1) - a
    return sum(krawtchouk(n, b, i) * stage3(k, r + i, a) for i in range(line0(r + n, 2)))

@table(KK, NA)
def unpacked(k: Nat, n: Nat) -> Real:
    return sum(piece(k, mono(n, 4 + 3 * c), mono(n, 5 + 3 * c), mono(n, 6 + 3 * c)) for c in range(mono(n, 3)))

# ---- 4. Incomplete beta functions and gamma functions, with bounds on the errors of their series.
NL = size(8)
TT = size(9)
RI = size(10)
RL = size(11)
cut = real(size(12))
epsA = 1 / real(2) ** size(14)
epsR = 1 / real(2) ** size(15)

def reach(l: Nat) -> Nat: ...

@table(2 * NL)
def halfPower(l: Nat) -> Real:
    return powr(1 / 2, l * pp + 2)

def hp(i: Nat, l: Nat) -> Real:
    return (1 / 2) ** i * halfPower(l)

@table(NL, NL, TT + 1)
def back(l: Nat, m: Nat, k: Nat) -> Real:
    return 0 if k == 0 else (hp(TT - k, l + m) + (ex(TT - k, l + m) + 2) * back(l, m, k - 1)) / (ex(TT - k, l) + 1)

@table(NL, NL, TT + 1)
def backError(l: Nat, m: Nat, k: Nat) -> Real:
    return (1 / 2) ** TT if k == 0 else (ex(TT - k, l + m) + 2) / (ex(TT - k, l) + 1) * backError(l, m, k - 1)

@table(NL, NL, reach(0), reach(0))
def beta(l: Nat, m: Nat, i: Nat, j: Nat) -> Real:
    return 0 if reach(l + m) <= i + j else back(l, m, TT - i) if j == 0 else (
        hp(i + (j - 1), l + m) + (ex(j - 1, m) + 1) * beta(l, m, i, j - 1)) / (ex(i + (j - 1), l + m) + 2)

assert all(i <= TT and backError(l, m, TT - i) <= epsA for l in range(NL) for m in range(NL) for i in range(reach(l + m)))

@table(2 * RL + 3, size(13) + 1)
def series(l: Nat, k: Nat) -> Real:
    return powr(cut, l * pp + 1) if k == 0 else series(l, k - 1) * cut / (l * pp + (k - 1) + 1)

@table(2 * RL + 3, 2 * RI + 7)
def gam(l: Nat, i: Nat) -> Real:
    return exp(-cut) * sum(series(l, k) / (l * pp + k + 1) for k in range(size(13))) if i == 0 else (ex(i - 1, l) + 1) * gam(l, i - 1)

bigG = real(2) ** size(16)
assert 0 < cut and epsR <= 1 and all(
    0 < gam(l, 0) and 4 * abs(series(l, size(13))) <= epsR * gam(l, 0) and 4 * (exp(-cut / 2) * powr(2, l * pp + 1)) <= epsR
    and all(gam(l, i) <= bigG for i in range(2 * RI + 7)) for l in range(2 * RL + 3))

# ---- 5. The eight sums that make up the residual's norm (0 to 5) and the energy (6 and 7).
# The kinds of terms are three from the kinetic energy, x y z psi, and psi / S.
def jobPower(j: Nat) -> Nat:
    return 2 if j == 4 else 1 if j == 5 or j == 7 else 0

def jobKind(j: Nat) -> Nat:
    return j if j < 3 else 3 if j < 6 else 4

def jobCount(j: Nat) -> Nat:
    return 1 if j == 4 or 6 < j else 4

def jobFactor(j: Nat, s: Nat) -> Real:
    return -lower if s == 0 and jobCount(j) == 4 else 1

def jobStart(j: Nat, k: Nat) -> Nat:
    return 0 if j == 5 else k

def radialFactor(t: Nat, e: Nat, d: Real) -> Real:
    return ((1 if t == 0 else d if t == 1 else d * (d - 1) if t == 2 else 0) if e == 0 else
            (-1 / 2 if t == 1 else -d if t == 2 else 1 if t == 4 else 0) if e == 1 else (1 / 4 if t == 2 else 1 if t == 3 else real(0)))

@table(5, NR, 3)
def rc(t: Nat, n: Nat, e: Nat) -> Real:
    return radialFactor(t, e, ex(radial(n, 0), radial(n, 1)))

@table(8, NR, 3, NR)
def radial1(j: Nat, m: Nat, f: Nat, n: Nat) -> Real:
    return sum(rc(jobKind(j), n, e) * gam(radial(n, 1) + radial(m, 1) + jobPower(j), radial(n, 0) + e + (radial(m, 0) + f) + 2) for e in range(3))

@table(KK, 8, NR, 3)
def radial2(k: Nat, j: Nat, m: Nat, f: Nat) -> Real:
    return sum(cr(k, n) * radial1(j, m, f, n) for n in range(NR))

@table(KK, 8, 4, NR)
def radial3(k: Nat, j: Nat, s: Nat, m: Nat) -> Real:
    return sum(rc(3 - s, m, f) * radial2(k, j, m, f) for f in range(3))

@table(KK, 8, 4, KK)
def radialGram(k: Nat, j: Nat, s: Nat, h: Nat) -> Real:
    return (1 if j == 5 or h == k else 2) * jobFactor(j, s) * sum(cr(h, m) * radial3(k, j, s, m) for m in range(NR)) if s < jobCount(j) and jobStart(j, k) <= h else 0

bigR = real(2) ** size(17)
bigM = real(2) ** size(18)
assert (all(radial(n, 0) <= RI and radial(n, 1) <= RL for n in range(NR))
        and all(sum(abs(cr(k, n) * rc(t, n, e)) for n in range(NR) for e in range(3)) <= bigR for k in range(KK) for t in range(5))
        and all(abs(radialGram(k, j, s, h)) <= bigM for k in range(KK) for j in range(8) for s in range(4) for h in range(KK)))

# ---- 6. The angular parts of the five kinds of terms, as coefficients of monomials in square blocks of side BB.
HB = size(19)
BB = HB * 2
GG = 2 * BB - 1
NB = size(20)
NK = size(21)
NQ = NB * BB * BB

def block(b: Nat, i: Nat) -> Nat: ...
def place(f: Nat, a: Nat, b: Nat) -> Nat: ...
def origin(f: Nat, a: Nat, b: Nat) -> Nat: ...
def key(b: Nat, c: Nat) -> Nat: ...
def keyed(n: Nat, i: Nat) -> Nat: ...

# The coefficient of x^i y^j z^(6 - i - j), with d = 7 i + j, in (x y z)^2 times the factor that kind t gives x^a y^b z^c.
def stencil0(d: Nat, a: Real, b: Real, c: Real) -> Real:
    def at0() -> Real:
        return w2 * (b * (a * (real(1))))
    def at1() -> Real:
        return w2 * (a * (a * (-1)) + b * (a * (real(1))) + c * (a * (-1)))
    def at2() -> Real:
        return w1 * (a * (-1) + b * (a * (real(1)))) + w2 * (a * (-1 + a * (-2)) + b * (a * (-1)) + c * (a * (-1)))
    def at3() -> Real:
        return w1 * (a * (-2 + a * (-1)) + b * (a * (real(1))) + c * (a * (-1))) + w2 * (a * (-2 + a * (-1)) + b * (a * (-1)) + c * (a * (real(1))))
    def at4() -> Real:
        return w1 * (a * (-1 + a * (-2)) + b * (a * (-1)) + c * (a * (-1))) + w2 * (a * (-1) + c * (a * (real(1))))
    def at5() -> Real:
        return w1 * (a * (a * (-1)) + b * (a * (-1)) + c * (a * (real(1))))
    def at6() -> Real:
        return w1 * (c * (a * (real(1))))
    def at7() -> Real:
        return w2 * (b * (a * (real(1)) + b * (-1)) + c * (b * (-1)))
    def at8() -> Real:
        return w2 * (a * (real(1)) + b * (real(1) + a * (real(2))) + c * (real(1) + a * (real(1)) + b * (real(1)) + c * (real(1))))
    def at9() -> Real:
        return w1 * (a * (-1) + b * (real(1) + a * (real(1)) + b * (-1)) + c * (real(1) + b * (-1))) + w2 * (b * (real(2) + a * (real(1)) + b * (real(1))) + c * (real(2) + a * (real(2)) + b * (real(1))))
    def at10() -> Real:
        return w1 * (b * (real(2) + a * (real(2))) + c * (real(2) + a * (real(1)) + b * (real(1)) + c * (real(1)))) + w2 * (a * (-1) + b * (real(1)) + c * (real(1) + a * (real(1)) + b * (-1) + c * (-1)))
    def at11() -> Real:
        return w1 * (a * (real(1)) + b * (real(1) + a * (real(1)) + b * (real(1))) + c * (real(1) + a * (real(2)) + b * (real(1))))
    def at12() -> Real:
        return w1 * (c * (a * (real(1)) + b * (-1) + c * (-1)))
    def at14() -> Real:
        return w0 * (b * (-1 + a * (real(1)))) + w2 * (b * (-1 + a * (-1) + b * (-2)) + c * (b * (-1)))
    def at15() -> Real:
        return w0 * (a * (real(1) + a * (-1)) + b * (-1 + a * (real(1))) + c * (real(1) + a * (-1))) + w2 * (a * (real(2) + a * (real(1))) + b * (a * (real(1))) + c * (real(2) + a * (real(1)) + b * (real(2))))
    def at16() -> Real:
        return w0 * (a * (real(2) + a * (-2)) + b * (real(1) + a * (-1)) + c * (real(1) + a * (-1))) + w1 * (a * (real(1)) + b * (real(2) + a * (-1) + b * (-2)) + c * (real(1) + b * (-1))) + w2 * (a * (real(1)) + b * (real(1)) + c * (real(2) + a * (-1) + b * (-1) + c * (-2)))
    def at17() -> Real:
        return w0 * (a * (real(1) + a * (-1)) + b * (real(1) + a * (-1)) + c * (-1 + a * (real(1)))) + w1 * (a * (real(2) + a * (real(1))) + b * (real(2) + a * (real(1))) + c * (a * (real(1)) + b * (real(2))))
    def at18() -> Real:
        return w0 * (c * (-1 + a * (real(1)))) + w1 * (c * (-1 + a * (-1) + b * (-1) + c * (-2)))
    def at21() -> Real:
        return w0 * (b * (-2 + a * (real(1)) + b * (-1)) + c * (b * (-1))) + w2 * (b * (-2 + a * (-1) + b * (-1)) + c * (b * (real(1))))
    def at22() -> Real:
        return w0 * (a * (real(2)) + b * (a * (real(2))) + c * (real(2) + a * (real(1)) + b * (real(1)) + c * (real(1)))) + w2 * (a * (real(1)) + b * (-1) + c * (real(1) + a * (-1) + b * (real(1)) + c * (-1)))
    def at23() -> Real:
        return w0 * (a * (real(2)) + b * (real(2) + a * (real(1)) + b * (real(1))) + c * (a * (real(2)) + b * (real(1)))) + w1 * (a * (real(1)) + b * (real(1) + a * (-1) + b * (-1)) + c * (-1 + b * (real(1))))
    def at24() -> Real:
        return w0 * (c * (-2 + a * (real(1)) + b * (-1) + c * (-1))) + w1 * (c * (-2 + a * (-1) + b * (real(1)) + c * (-1)))
    def at28() -> Real:
        return w0 * (b * (-1 + a * (-1) + b * (-2)) + c * (b * (-1))) + w2 * (b * (-1) + c * (b * (real(1))))
    def at29() -> Real:
        return w0 * (a * (real(1) + a * (real(1))) + b * (real(1) + a * (real(1))) + c * (real(1) + a * (real(1)) + b * (real(2))))
    def at30() -> Real:
        return w0 * (c * (-1 + a * (-1) + b * (-1) + c * (-2))) + w1 * (c * (-1 + b * (real(1))))
    def at35() -> Real:
        return w0 * (b * (a * (-1) + b * (-1)) + c * (b * (real(1))))
    def at36() -> Real:
        return w0 * (c * (a * (-1) + b * (real(1)) + c * (-1)))
    def at42() -> Real:
        return w0 * (c * (b * (real(1))))
    return at0() if d == 0 else at1() if d == 1 else at2() if d == 2 else at3() if d == 3 else at4() if d == 4 else at5() if d == 5 else at6() if d == 6 else at7() if d == 7 else at8() if d == 8 else at9() if d == 9 else at10() if d == 10 else at11() if d == 11 else at12() if d == 12 else at14() if d == 14 else at15() if d == 15 else at16() if d == 16 else at17() if d == 17 else at18() if d == 18 else at21() if d == 21 else at22() if d == 22 else at23() if d == 23 else at24() if d == 24 else at28() if d == 28 else at29() if d == 29 else at30() if d == 30 else at35() if d == 35 else at36() if d == 36 else at42() if d == 42 else 0

def stencil1(d: Nat, a: Real, b: Real, c: Real) -> Real:
    def at1() -> Real:
        return w2 * (a * (real(1)))
    def at2() -> Real:
        return w1 * (a * (-1)) + w2 * (a * (real(1)))
    def at3() -> Real:
        return w1 * (a * (-1)) + w2 * (a * (-1))
    def at4() -> Real:
        return w1 * (a * (real(1))) + w2 * (a * (-1))
    def at5() -> Real:
        return w1 * (a * (real(1)))
    def at7() -> Real:
        return w2 * (b * (real(1)))
    def at8() -> Real:
        return w2 * (a * (-1) + b * (-1) + c * (-2))
    def at9() -> Real:
        return w1 * (-2 + a * (-1) + b * (real(2)) + c * (real(1))) + w2 * (-2 + a * (-2) + b * (-1))
    def at10() -> Real:
        return w1 * (-2 + a * (-2) + c * (-1)) + w2 * (-2 + a * (-1) + b * (real(1)) + c * (real(2)))
    def at11() -> Real:
        return w1 * (a * (-1) + b * (-2) + c * (-1))
    def at12() -> Real:
        return w1 * (c * (real(1)))
    def at14() -> Real:
        return w0 * (b * (-1)) + w2 * (b * (real(1)))
    def at15() -> Real:
        return w0 * (-2 + a * (real(2)) + b * (-1) + c * (real(1))) + w2 * (-2 + a * (-1) + b * (-2))
    def at16() -> Real:
        return w0 * (-4 + a * (real(4)) + b * (real(1)) + c * (real(1))) + w1 * (-4 + a * (real(1)) + b * (real(4)) + c * (real(1))) + w2 * (-4 + a * (real(1)) + b * (real(1)) + c * (real(4)))
    def at17() -> Real:
        return w0 * (-2 + a * (real(2)) + b * (real(1)) + c * (-1)) + w1 * (-2 + a * (-1) + c * (-2))
    def at18() -> Real:
        return w0 * (c * (-1)) + w1 * (c * (real(1)))
    def at21() -> Real:
        return w0 * (b * (-1)) + w2 * (b * (-1))
    def at22() -> Real:
        return w0 * (-2 + b * (-2) + c * (-1)) + w2 * (-2 + a * (real(1)) + b * (-1) + c * (real(2)))
    def at23() -> Real:
        return w0 * (-2 + b * (-1) + c * (-2)) + w1 * (-2 + a * (real(1)) + b * (real(2)) + c * (-1))
    def at24() -> Real:
        return w0 * (c * (-1)) + w1 * (c * (-1))
    def at28() -> Real:
        return w0 * (b * (real(1))) + w2 * (b * (-1))
    def at29() -> Real:
        return w0 * (a * (-2) + b * (-1) + c * (-1))
    def at30() -> Real:
        return w0 * (c * (real(1))) + w1 * (c * (-1))
    def at35() -> Real:
        return w0 * (b * (real(1)))
    def at36() -> Real:
        return w0 * (c * (real(1)))
    return at1() if d == 1 else at2() if d == 2 else at3() if d == 3 else at4() if d == 4 else at5() if d == 5 else at7() if d == 7 else at8() if d == 8 else at9() if d == 9 else at10() if d == 10 else at11() if d == 11 else at12() if d == 12 else at14() if d == 14 else at15() if d == 15 else at16() if d == 16 else at17() if d == 17 else at18() if d == 18 else at21() if d == 21 else at22() if d == 22 else at23() if d == 23 else at24() if d == 24 else at28() if d == 28 else at29() if d == 29 else at30() if d == 30 else at35() if d == 35 else at36() if d == 36 else 0

def stencil2(d: Nat, a: Real, b: Real, c: Real) -> Real:
    def at8() -> Real:
        return w2 * (real(1))
    def at9() -> Real:
        return w1 * (-1)
    def at10() -> Real:
        return w2 * (-1)
    def at11() -> Real:
        return w1 * (real(1))
    def at15() -> Real:
        return w0 * (-1)
    def at16() -> Real:
        return w0 * (-2) + w1 * (-2) + w2 * (-2)
    def at17() -> Real:
        return w0 * (-1)
    def at22() -> Real:
        return w2 * (-1)
    def at23() -> Real:
        return w1 * (-1)
    def at29() -> Real:
        return w0 * (real(1))
    return at8() if d == 8 else at9() if d == 9 else at10() if d == 10 else at11() if d == 11 else at15() if d == 15 else at16() if d == 16 else at17() if d == 17 else at22() if d == 22 else at23() if d == 23 else at29() if d == 29 else 0

def stencil3(d: Nat, a: Real, b: Real, c: Real) -> Real:
    def at16() -> Real:
        return real(1)
    return at16() if d == 16 else 0

def stencil4(d: Nat, a: Real, b: Real, c: Real) -> Real:
    def at8() -> Real:
        return real(1)
    def at9() -> Real:
        return real(3)
    def at10() -> Real:
        return real(3)
    def at11() -> Real:
        return real(1)
    def at15() -> Real:
        return real(3)
    def at16() -> Real:
        return real(6)
    def at17() -> Real:
        return real(3)
    def at22() -> Real:
        return real(3)
    def at23() -> Real:
        return real(3)
    def at29() -> Real:
        return real(1)
    return at8() if d == 8 else at9() if d == 9 else at10() if d == 10 else at11() if d == 11 else at15() if d == 15 else at16() if d == 16 else at17() if d == 17 else at22() if d == 22 else at23() if d == 23 else at29() if d == 29 else 0

def stencil(t: Nat, d: Nat, a: Real, b: Real, c: Real) -> Real:
    return stencil0(d, a, b, c) if t == 0 else stencil1(d, a, b, c) if t == 1 else stencil2(d, a, b, c) if t == 2 else stencil3(d, a, b, c) if t == 3 else stencil4(d, a, b, c)

def st(n: Nat, t: Nat, d: Nat) -> Real:
    return stencil(t, d, ex(whole(n, 0), order(n, 0)), ex(whole(n, 1), order(n, 1)), ex(whole(n, 2), order(n, 2)))

def dst(n: Nat, d: Nat) -> Nat:
    return place(mono(n, 0), mono(n, 1) + d // 7, mono(n, 2) + d % 7)

@table(NQ, 43)
def src(i: Nat, d: Nat) -> Nat:
    return origin(block(i // BB // BB, 6), block(i // BB // BB, 7) + i // BB % BB - d // 7, block(i // BB // BB, 8) + i % BB - d % 7)

# The whole parts of the powers of x and y, of the total degree, and then the three multiples of p.
def qe(i: Nat, c: Nat) -> Nat:
    return block(i // BB // BB, c) + (i // BB % BB if c == 0 else i % BB if c == 1 else 0)

assert all(src(i, d) < NA for i in range(NQ) for d in range(43)) and all(
    (dst(n, d) < NQ and src(dst(n, d), d) == n and qe(dst(n, d), 0) + qe(dst(n, d), 1) <= qe(dst(n, d), 2)
     and qe(dst(n, d), 0) + 1 == whole(n, 0) + d // 7 and qe(dst(n, d), 1) + 1 == whole(n, 1) + d % 7
     and qe(dst(n, d), 2) == whole(n, 0) + whole(n, 1) + whole(n, 2) + 3
     and qe(dst(n, d), 3) == order(n, 0) and qe(dst(n, d), 4) == order(n, 1) and qe(dst(n, d), 5) == order(n, 2))
    or all(st(n, t, d) == 0 for t in range(5)) for n in range(NA) for d in range(43))

@table(NQ, 5, 43)
def gather(i: Nat, t: Nat, d: Nat) -> Real:
    return st(src(i, d), t, d) if dst(src(i, d), d) == i else 0

@table(5, KK, NQ)
def coefficient(t: Nat, k: Nat, i: Nat) -> Real:
    return sum(gather(i, t, d) * unpacked(k, src(i, d)) for d in range(43)) if qe(i, 0) + qe(i, 1) <= qe(i, 2) else 0

def qq(i: Nat, t: Nat, k: Nat) -> Real:
    return coefficient(t, k, i)

bigQ = real(2) ** size(22)
assert all(sum(abs(qq(i, t, k)) for i in range(NQ)) <= bigQ for k in range(KK) for t in range(5))

# ---- 7. Angular integrals.  The product of two blocks is integrated exactly from its values on a GG by GG grid.
def triangle(a: Nat, b: Nat, c: Nat, l: Nat, m: Nat, n: Nat) -> Real:
    return ((beta(m, n, b, c) + beta(n, m, c, b)) * beta(l, m + n, a, b + c + 1) - (beta(l, n, a, c) + beta(n, l, c, a)) * beta(l + n, m, a + c + 1, b)
            - (beta(l, m, a, b) + beta(m, l, b, a)) * beta(l + m, n, a + b + 1, c))

def moment(w: Nat, a: Nat, b: Nat, c: Nat, l: Nat, m: Nat, n: Nat) -> Real:
    return triangle(a, b, c, l, m, n) if w == 0 else moment(w - 1, a, b, c, l + 1, m, n) + moment(w - 1, a, b, c, l, m + 1, n) + moment(w - 1, a, b, c, l, m, n + 1)

def byDegree(w: Nat, a: Nat, b: Nat, d: Nat, l: Nat, m: Nat, n: Nat) -> Real:
    return moment(w, a, b, d - (a + b), l, m, n) if a + b <= d else 0

assert (all(key(b, c) < NK and all(keyed(key(b, c), i) == block(b, i) + block(c, i) for i in range(6)) for b in range(NB) for c in range(NB))
        and all(l < NL and keyed(n, 2) + 1 < reach(l)
                for n in range(NK) for l in range(keyed(n, 3) + keyed(n, 4) + keyed(n, 5) + 3)))

@table(GG)
def point(x: Nat) -> Real:
    return (real(x) + 1 - BB) / 8

@table(GG, GG + 1, GG)
def lagrange(x: Nat, n: Nat, u: Nat) -> Real:
    return (1 if u == 0 else real(0)) if n == 0 else lagrange(x, n - 1, u) if n - 1 == x else (
        (0 if u == 0 else lagrange(x, n - 1, u - 1)) - lagrange(x, n - 1, u) * point(n - 1)) / (point(x) - point(n - 1))

@table(3, NK, GG, GG)
def weight0(w: Nat, n: Nat, v: Nat, u: Nat) -> Real:
    return byDegree(w, keyed(n, 0) + u, keyed(n, 1) + v, keyed(n, 2), keyed(n, 3), keyed(n, 4), keyed(n, 5))

@table(3, NK, GG, GG)
def weight1(w: Nat, n: Nat, x: Nat, v: Nat) -> Real:
    return sum(lagrange(x, GG, u) * weight0(w, n, v, u) for u in range(GG))

@table(3, GG, GG, NK)
def weight2(w: Nat, x: Nat, y: Nat, n: Nat) -> Real:
    return sum(lagrange(y, GG, v) * weight1(w, n, x, v) for v in range(GG))

# A polynomial's even and odd parts are shared by a point and its negative.
def fold(x: Nat) -> Nat:
    return (x + 1 - BB) + (BB - (x + 1))

@table(BB, HB)
def pw(a: Nat, u: Nat) -> Real:
    return (a / 8) ** (2 * u)

def paired(a: Nat, e: Nat, plus: Real, minus: Real) -> Real:
    return (plus if a == 0 else plus + minus) if e == 0 else a / 8 * (plus - minus)

def filled(b: Nat, u: Nat) -> Nat:
    return min(BB, block(b, 2) + 1 - (block(b, 0) + u + block(b, 1)))

@table(8, KK)
def row(j: Nat, k: Nat) -> Real:
    w = jobPower(j)
    t = jobKind(j)
    @table(NB, BB, BB, 2)
    def half1(b: Nat, v: Nat, a: Nat, e: Nat) -> Real:
        return sum(pw(a, u) * coefficient(t, k, (b * BB + (u * 2 + e)) * BB + v) for u in range(HB))
    @table(GG, NB, BB)
    def value1(x: Nat, b: Nat, v: Nat) -> Real:
        return half1(b, v, fold(x), 0) + point(x) * half1(b, v, fold(x), 1)
    @table(GG, NB, BB, 2)
    def half2(x: Nat, b: Nat, a: Nat, e: Nat) -> Real:
        return sum(pw(a, v) * value1(x, b, v * 2 + e) for v in range(HB))
    @table(GG, GG, NB)
    def value2(x: Nat, y: Nat, b: Nat) -> Real:
        return half2(x, b, fold(y), 0) + point(y) * half2(x, b, fold(y), 1)
    @table(GG, GG, NB)
    def dual2(x: Nat, y: Nat, c: Nat) -> Real:
        return sum(weight2(w, x, y, key(c, b)) * value2(x, y, b) for b in range(NB))
    @table(GG, NB, 2, BB)
    def both2(x: Nat, c: Nat, e: Nat, a: Nat) -> Real:
        return paired(a, e, dual2(x, BB - 1 + a, c), dual2(x, BB - 1 - a, c))
    @table(GG, NB, BB)
    def dual1(x: Nat, c: Nat, v: Nat) -> Real:
        return sum(pw(a, v // 2) * both2(x, c, v % 2, a) for a in range(BB)) if v < filled(c, 0) else 0
    @table(NB, BB, 2, BB)
    def both1(c: Nat, v: Nat, e: Nat, a: Nat) -> Real:
        return paired(a, e, dual1(BB - 1 + a, c, v), dual1(BB - 1 - a, c, v))
    @table(NB, BB, BB)
    def dual0(c: Nat, u: Nat, v: Nat) -> Real:
        return sum(pw(a, u // 2) * both1(c, v, u % 2, a) for a in range(BB)) if v < filled(c, u) else 0
    def angularGram(s: Nat, h: Nat) -> Real:
        return sum(dual0(c, u, v) * coefficient(s, h, (c * BB + u) * BB + v) for c in range(NB) for u in range(BB) for v in range(filled(c, u)))
    return sum(radialGram(k, j, s, h) * angularGram(3 - s, h) if jobStart(j, k) <= h else 0 for h in range(KK) for s in range(jobCount(j)))

def total(j: Nat) -> Real:
    return sum(row(j, k) for k in range(KK))

# ---- 8. Temple's inequality and the variational bound.  `slop` bounds the effect of the series' errors on each total.
slop = KK * (KK * (4 * (bigQ ** 2 * (bigM * (162 * epsA) + (abs(lower) + 1) * (bigR ** 2 * (epsR * bigG)) * 108))))
residual = total(0) + total(1) + total(2) - lower * total(3) + coupling ** 2 * total(4) + 2 * coupling * total(5)
excess = total(6) + coupling * total(7)
assert (0 < lower and 0 < eta0
        and show(4 * (residual + (3 + lower + coupling ** 2 + 2 * coupling) * show(slop)) / eta0) < show(excess - (1 + coupling) * slop)
        and lower < upper and excess + (1 + coupling) * slop < show((upper - lower) * ((-total(6) - slop) / lower)))
```

The certificate's arrays, by value or by size: knob: 16; poles = 34; cells = 100000; fc: 34; fb: 34; fn = [0, 0, 0, 0, 0, 0, 0, 0, 0, 0, 0, 0, 0, 0, 0, 0, 0, 0, 1, 2, 4, 8, 1, 2, 4, 8, 1, 2, 4, 8, 1, 2, 4, 8]; size: 24; column: 126 × 6; radial: 347 × 4; exponent: 19929 × 6; function: 12143 × 2; line0: 644 × 4; termAt: 644 × 131; mono: 12143 × 13; whole: 12143 × 3; order: 12143 × 3; reach = [268, 268, 268, 183, 169, 161, 156, 71, 57, 49, 44, 0, 0, 0, 0, 0, 0, 0, 0, 0, 0, 0]; block: 41 × 9; place: 13 × 162 × 162; origin: 13 × 162 × 162; key: 41 × 41; keyed: 538 × 6; byte: 46437649.

The calls to `show` printed:

```text
[2.615635655837989854172553e-132 +/- 2.32e-157]
[8.502502920949932499373608e-185 +/- 7.14e-211]
[2.608857320014859066381065e-132 +/- 2.67e-157]
[2.623095238095240055466400e-132 +/- 4.27e-157]
```

## Proof

Comments that start with `-->` or `/->` are Lean's own output: what is new in the first goal and its hypotheses before the next tactic, apart from very long entries. In them, … is a subterm that hasn't changed since that goal or hypothesis was last shown.

```lean
/-! # Test functions, linear changes of variables, and integration by parts -/
noncomputable section
namespace HP
open Real Set Filter Topology

abbrev Pair := Space × Space
instance : (volume : Measure Pair).IsAddHaarMeasure := Measure.prod.instIsAddHaarMeasure _ _

def ax (k : Fin 3) : Space := EuclideanSpace.single k 1

lemma inner_ax (x : Space) (k : Fin 3) : inner ℝ x (ax k) = x k := by
  simp [ax, EuclideanSpace.inner_single_right]

lemma norm_ax (k : Fin 3) : ‖ax k‖ = 1 := by simp [ax]

lemma normsq (x : Space) : ‖x‖ ^ 2 = ∑ k, x k ^ 2 := by simp [EuclideanSpace.norm_sq_eq]

lemma ax_next (k : Fin 3) : ax k (k + 1) = 0 := by fin_cases k <;> simp [ax]

section
variable {E F : Type*} [NormedAddCommGroup E] [NormedSpace ℝ E] [NormedAddCommGroup F] [NormedSpace ℝ F]

structure Test (f : E → ℝ) : Prop where
  smooth : ContDiff ℝ (⊤ : ℕ∞) f
  supp : HasCompactSupport f

variable {f : E → ℝ}

lemma Test.cont (h : Test f) : Continuous f := h.smooth.continuous
lemma Test.diff (h : Test f) : Differentiable ℝ f := h.smooth.differentiable (by simp)
lemma Test.dcont (h : Test f) : Continuous (fderiv ℝ f) := h.smooth.continuous_fderiv (by simp)
lemma Test.mul (h : Test f) {g : E → ℝ} (hg : ContDiff ℝ (⊤ : ℕ∞) g) : Test fun x => g x * f x :=
  ⟨hg.mul h.smooth, h.supp.mul_left⟩

lemma Test.comp (h : Test f) (L : F ≃L[ℝ] E) : Test fun x => f (L x) :=
  ⟨h.smooth.comp L.contDiff, h.supp.comp_homeomorph L.toHomeomorph⟩

lemma fderiv_equiv (f : E → ℝ) (L : F ≃L[ℝ] E) (x v : F) :
    fderiv ℝ (fun x => f (L x)) x v = fderiv ℝ f (L x) (L v) :=
  congrArg (· v) (L.comp_right_fderiv (f := f) (x := x))

lemma Test.slice {f : F × E → ℝ} (h : Test f) (z : F) : Test fun y => f (z, y) :=
  ⟨h.smooth.comp (by fun_prop), HasCompactSupport.intro (h.supp.image continuous_snd) fun y hy =>
    image_eq_zero_of_notMem_tsupport fun h' => hy ⟨_, h', rfl⟩⟩

lemma Test.fderiv_slice {f : F × E → ℝ} (h : Test f) (z : F) (y v : E) :
    fderiv ℝ (fun y => f (z, y)) y v = fderiv ℝ f (z, y) (0, v) :=
  congrArg (· v) ((h.diff _).hasFDerivAt.comp y (hasFDerivAt_prodMk_right (𝕜 := ℝ) z y)).fderiv

lemma line_deriv (x v : E) (t : ℝ) : HasDerivAt (fun t : ℝ => x + t • v) v t := by
  simpa using ((hasDerivAt_id t).smul_const v).const_add x

lemma along {x v : E} {t : ℝ} (h : DifferentiableAt ℝ f (x + t • v)) :
    HasDerivAt (fun t : ℝ => f (x + t • v)) (fderiv ℝ f (x + t • v) v) t :=
  h.hasFDerivAt.comp_hasDerivAt t (line_deriv x v t)

lemma fderiv_of_along {x v : E} {g : E → ℝ} (h : DifferentiableAt ℝ f x)
    (hg : HasDerivAt (fun t : ℝ => f (x + t • v)) (g (x + (0 : ℝ) • v)) 0) : fderiv ℝ f x v = g x := by
  simpa using (along (t := 0) (v := v) (x := x) (by simpa using h)).unique hg

variable [MeasurableSpace E] [BorelSpace E] [MeasurableSpace F] [BorelSpace F]

lemma Test.int (h : Test f) {μ : Measure E} [IsFiniteMeasureOnCompacts μ] {g : E → ℝ} (hc : Continuous g)
    (h0 : ∀ x, f x = 0 → fderiv ℝ f x = 0 → g x = 0) : Integrable g μ :=
  hc.integrable_of_hasCompactSupport (HasCompactSupport.intro h.supp fun x hx =>
    h0 x (image_eq_zero_of_notMem_tsupport hx) (fderiv_of_notMem_tsupport ℝ hx))

macro "test_int" h:term : tactic =>
  `(tactic| (have := Test.cont $h; have := Test.dcont $h
             exact Test.int $h (by fun_prop) (by intro x h1 h2; simp [h1, h2])))

variable [FiniteDimensional ℝ E] [FiniteDimensional ℝ F]

lemma change_var (μ : Measure E) (ν : Measure F) [μ.IsAddHaarMeasure] [ν.IsAddHaarMeasure] (L : F ≃L[ℝ] E) :
    ∃ c : ℝ, 0 < c ∧ ∀ g : E → ℝ, ∫ x, g (L x) ∂ν = c * ∫ x, g x ∂μ ∧
      (Integrable g μ → Integrable (fun x => g (L x)) ν) := by
  have h := Measure.isAddLeftInvariant_eq_smul (ν.map L) μ
  --> h : Measure.map (⇑L) ν = (Measure.map (⇑L) ν).addHaarScalarFactor μ • μ
  have hp := Measure.addHaarScalarFactor_pos_of_isAddHaarMeasure (ν.map L) μ
  --> hp : 0 < (Measure.map (⇑L) ν).addHaarScalarFactor μ
  generalize Measure.addHaarScalarFactor (ν.map L) μ = c at h hp
  --> c : NNReal;  h : Measure.map (⇑L) ν = c • μ;  hp : 0 < c
  have e : MeasurableEmbedding L := L.toHomeomorph.measurableEmbedding
  refine ⟨c, hp, fun g => ⟨?_, fun hg => e.integrable_map_iff.1 ?_⟩⟩
  --> g : E → ℝ  ⊢ ∫ (x : F), g (L x) ∂ν = ↑c * ∫ (x : E), g x ∂μ
  · rw [← e.integral_map, h, integral_smul_nnreal_measure]; /-> ⊢ c • ∫ (x : E), g x ∂μ = ↑c * ∫ (x : E), g x ∂μ -/ rfl
  --> g : E → ℝ;  hg : Integrable g μ  ⊢ Integrable g (Measure.map (⇑L) ν)
  · rw [h]; /-> ⊢ Integrable g (c • μ) -/ exact hg.smul_measure_nnreal

lemma ae_ne_zero (μ : Measure E) [μ.IsAddHaarMeasure] (L : E →L[ℝ] ℝ) (v : E) (h : L v ≠ 0) :
    ∀ᵐ x ∂μ, L x ≠ 0 :=
  measure_eq_zero_iff_ae_notMem.1 (Measure.addHaar_submodule μ L.ker fun h' =>
    h (show v ∈ L.ker by rw [h']; /-> ⊢ v ∈ ⊤ -/ trivial))

/-- A derivative along almost every line has integral zero. -/
lemma integral_deriv_zero {μ : Measure E} [μ.IsAddHaarMeasure] {g g' : E → ℝ} (v : E)
    (h : ∀ᵐ x ∂μ, ∀ t : ℝ, HasDerivAt (fun t : ℝ => g (x + t • v)) (g' (x + t • v)) t)
    (hg : Integrable g μ) (hg' : Integrable g' μ) : ∫ x, g' x ∂μ = 0 := by
  let A : Set E := {x | ∀ t : ℝ, HasLineDerivAt ℝ g (g' (x + t • v)) (x + t • v) v}
  have hA : ∀ᵐ x ∂μ, x ∈ A := h.mono fun x hx t => by
    --> x : E;  hx : ∀ (t : ℝ), HasDerivAt (fun t => g (x + t • v)) (g' (x + t • v)) t;  t : ℝ
    --> ⊢ HasLineDerivAt ℝ g (g' (x + t • v)) (x + t • v) v
    have := HasDerivAt.comp_const_add t 0 (hx (t + 0))
    --> this : HasDerivAt (fun x_1 => g (x + (t + x_1) • v)) (g' (x + (t + 0) • v)) 0
    simpa [HasLineDerivAt, add_smul, add_assoc] using this
  have inv : ∀ x (t : ℝ), x + t • v ∈ A ↔ x ∈ A := fun x t =>
    ⟨fun h s => by simpa [sub_smul] using h (s - t), fun h s => by simpa [add_smul, add_assoc] using h (t + s)⟩
  have e : ∀ u : E → ℝ, u =ᵐ[μ] A.indicator u := fun u => hA.mono fun x hx => by simp [hx]
  have := integral_bilinear_hasLineDerivAt_right_eq_neg_left_of_integrable (μ := μ) (v := v)
    (f := fun _ => (1 : ℝ)) (f' := fun _ => 0) (g := A.indicator g) (g' := A.indicator g')
    (B := ContinuousLinearMap.mul ℝ ℝ) (by simp) (by simpa using hg'.congr (e _)) (by simpa using hg.congr (e _))
    (fun x _ => hasDerivAt_const _ _) (fun x _ => by
      --> x : E;  x✝ : x ∈ tsupport fun x => 1  ⊢ HasLineDerivAt ℝ (A.indicator g) (A.indicator g' x) x v
      by_cases hx : x ∈ A
      --> hx : x ∈ A
      · simpa [HasLineDerivAt, inv, hx] using hx 0
      --> hx : x ∉ A
      · simpa [HasLineDerivAt, inv, hx] using hasDerivAt_const (0 : ℝ) (0 : ℝ))
  --> this : ∫ (x : E), ((ContinuousLinearMap.mul ℝ ℝ) 1) (A.indicator g' x) ∂μ = -∫ (x : E), ((ContinuousLinearMap.mul ℝ ℝ) 0) (A.indicator g x) ∂μ
  rw [integral_congr_ae (e _)]; /-> ⊢ ∫ (a : E), A.indicator g' a ∂μ = 0 -/ simpa using this
end

lemma norm_deriv {c : ℝ → Space} {v : Space} {t : ℝ} (h : HasDerivAt c v t) (h0 : c t ≠ 0) :
    HasDerivAt (fun t => ‖c t‖) (inner ℝ (c t) v / ‖c t‖) t := by
  have := h.norm_sq.sqrt (by simpa using h0)
  simp only [sqrt_sq (norm_nonneg _)] at this
  exact this.congr_deriv (by ring)

/-- The linear map with matrix `(a b; c d)`. -/
def lin (a b c d : ℝ) (h : a * d - b * c ≠ 0) : Pair ≃L[ℝ] Pair :=
  LinearEquiv.toContinuousLinearEquiv
  { toFun := fun q => (a • q.1 + b • q.2, c • q.1 + d • q.2)
    invFun := fun q => (a * d - b * c)⁻¹ • (d • q.1 - b • q.2, a • q.2 - c • q.1)
    map_add' := fun x y => by apply Prod.ext <;> simp <;> module
    map_smul' := fun x y => by apply Prod.ext <;> simp <;> module
    left_inv := fun q => by
      --> ⊢ (fun q => (a * d - b * c)⁻¹ • (d • q.1 - b • q.2, a • q.2 - c • q.1)) ((fun q => (a • q.1 + b • q.2, c • q.1 + d • q.2)) q) = q
      simp only [inv_smul_eq_iff₀ h]; /-> ⊢ (d • (a • q.1 + b • q.2) - b • (c • q.1 + d • q.2), a • (c • q.1 + d • q.2) - c • (a • q.1 + b • q.2)) = (a * d - b * c) • q -/ apply Prod.ext <;> simp <;> module
    right_inv := fun q => by
      --> ⊢ (fun q => (a • q.1 + b • q.2, c • q.1 + d • q.2)) ((fun q => (a * d - b * c)⁻¹ • (d • q.1 - b • q.2, a • q.2 - c • q.1)) q) = q
      conv_rhs => rw [← inv_smul_smul₀ h q]
      --> ⊢ … = (a * d - b * c)⁻¹ • (a * d - b * c) • q
      apply Prod.ext <;> simp <;> module }

lemma lin_apply (a b c d : ℝ) (h) (q : Pair) : lin a b c d h q = (a • q.1 + b • q.2, c • q.1 + d • q.2) := rfl

lemma decay_int (n : ℕ) (hn : n ≤ 2) : Integrable fun x : Space => exp (-‖x‖ / 2) / ‖x‖ ^ n := by
  rw [integrable_fun_norm_addHaar volume (f := fun r => exp (-r / 2) / r ^ n)]
  --> ⊢ IntegrableOn (fun y => y ^ (Module.finrank ℝ Space - 1) • (rexp (-y / 2) / y ^ n)) (Ioi 0) volume
  refine (integrableOn_rpow_mul_exp_neg_mul_rpow (s := (2 - n : ℕ)) (p := 1) (b := 1 / 2)
    (by linarith [Nat.cast_nonneg (α := ℝ) (2 - n)]) (by norm_num) (by norm_num)).congr_fun (fun r hr => ?_) measurableSet_Ioi
  --> r : ℝ;  hr : r ∈ Ioi 0
  --> ⊢ (fun x => x ^ ↑(2 - n) * rexp (-(1 / 2) * x ^ 1)) r = r ^ (Module.finrank ℝ Space - 1) • (rexp (-r / 2) / r ^ n)
  simp only [rpow_natCast, rpow_one, pow_sub₀ r (ne_of_gt hr) hn]
  --> ⊢ r ^ 2 * (r ^ n)⁻¹ * rexp (-(1 / 2) * r) = r ^ (Module.finrank ℝ Space - 1) • (rexp (-r / 2) / r ^ n)
  simp; /-> ⊢ r ^ 2 * (r ^ n)⁻¹ * rexp (-(2⁻¹ * r)) = r ^ 2 * (rexp (-r / 2) / r ^ n) -/ ring_nf

end HP
end

/-! # The Gaussian inequalities of Gebelein and Poincaré -/
noncomputable section
namespace HP
open Real Set Filter Topology ProbabilityTheory

abbrev γ : Measure Space := stdGaussian Space
def Zg : ℝ := (2 * π) ^ (3 / 2 : ℝ)
lemma Zg_pos : 0 < Zg := by unfold Zg; /-> ⊢ 0 < (2 * π) ^ (3 / 2) -/ positivity
def dens (x : Space) : ℝ := exp (-‖x‖ ^ 2 / 2) / Zg
lemma dens_pos (x : Space) : 0 < dens x := div_pos (exp_pos _) Zg_pos
@[fun_prop] lemma dens_cont : Continuous dens := by unfold dens; fun_prop

lemma integral_dens {α F : Type*} [MeasurableSpace α] [NormedAddCommGroup F] [NormedSpace ℝ F] (μ : Measure α)
    {d : α → ℝ} (hd : Measurable d) (h0 : ∀ x, 0 < d x) (g : α → F) :
    ∫ x, g x ∂μ.withDensity (fun x => .ofReal (d x)) = ∫ x, d x • g x ∂μ := by
  rw [integral_withDensity_eq_integral_toReal_smul (by fun_prop) (by simp)]
  --> ⊢ ∫ (x : α), (ENNReal.ofReal (d x)).toReal • g x ∂μ = ∫ (x : α), d x • g x ∂μ
  simp [(h0 _).le]

lemma γ_eq : γ = volume.withDensity fun x => .ofReal (dens x) := by
  have hi : Integrable dens := by
    refine Integrable.div_const (Integrable.of_integral_ne_zero ?_) _
    --> ⊢ ∫ (a : Space), rexp (-‖a‖ ^ 2 / 2) ≠ 0
    have := GaussianFourier.integral_rexp_neg_mul_sq_norm (V := Space) (b := 1 / 2) (by norm_num)
    --> this : ∫ (v : Space), rexp (-(1 / 2) * ‖v‖ ^ 2) = (π / (1 / 2)) ^ (↑(Module.finrank ℝ Space) / 2)
    simp_rw [show ∀ r : ℝ, -r / 2 = -(1 / 2) * r by intro r; ring, this]; /-> ⊢ (π / (1 / 2)) ^ (↑(Module.finrank ℝ Space) / 2) ≠ 0 -/ positivity
  have := isFiniteMeasure_withDensity_ofReal hi.2
  --> this : IsFiniteMeasure (ℙ.withDensity fun x => ENNReal.ofReal (dens x))
  refine Measure.ext_of_charFun (funext fun t => ?_)
  --> t : Space  ⊢ charFun γ t = charFun (ℙ.withDensity fun x => ENNReal.ofReal (dens x)) t
  rw [charFun_stdGaussian, charFun_apply, integral_dens _ dens_cont.measurable dens_pos]
  --> ⊢ Complex.exp (-↑‖t‖ ^ 2 / 2) = ∫ (x : Space), dens x • Complex.exp (↑(inner ℝ x t) * Complex.I) ∂ℙ
  have h := GaussianFourier.integral_cexp_neg_mul_sq_norm_add (V := Space) (b := 1 / 2) (by norm_num) Complex.I t
  --> h : ∫ (v : Space), Complex.exp (-(1 / 2) * ↑‖v‖ ^ 2 + Complex.I * ↑(inner ℝ t v)) = (↑π / (1 / 2)) ^ (↑(Module.finrank ℝ Space) / 2) * Complex.exp (Complex.I ^ 2 * ↑‖t‖ ^ 2 / (4 * (1 / 2)))
  have hZ : (π / (1 / 2) : ℂ) ^ (Module.finrank ℝ Space / 2 : ℂ) = Zg := by
    rw [Zg, Complex.ofReal_cpow (by positivity)]; /-> ⊢ (↑π / (1 / 2)) ^ (↑(Module.finrank ℝ Space) / 2) = ↑(2 * π) ^ ↑(3 / 2) -/ congr 1 <;> simp [mul_comm]
  have h0 : (Zg : ℂ) ≠ 0 := by exact_mod_cast Zg_pos.ne'
  rw [hZ, Complex.I_sq] at h
  --> h : … = ↑Zg * Complex.exp (-1 * ↑‖t‖ ^ 2 / (4 * (1 / 2)))
  calc _ = (∫ v : Space, Complex.exp (-(1 / 2) * ‖v‖ ^ 2 + Complex.I * inner ℝ t v)) / Zg := by
        rw [h, mul_div_cancel_left₀ _ h0]; congr 1; /-> ⊢ -↑‖t‖ ^ 2 / 2 = -1 * ↑‖t‖ ^ 2 / (4 * (1 / 2)) -/ ring
    _ = _ := by
      rw [← integral_div]; congr 1; ext x
      --> x : Space  ⊢ Complex.exp (-(1 / 2) * ↑‖x‖ ^ 2 + Complex.I * ↑(inner ℝ t x)) / ↑Zg = …
      simp only [dens, Complex.real_smul, Complex.exp_add, real_inner_comm t]; push_cast; /-> ⊢ Complex.exp (-(1 / 2) * ↑‖x‖ ^ 2) * Complex.exp (Complex.I * ↑(inner ℝ t x)) / ↑Zg = Complex.exp (-↑‖x‖ ^ 2 / 2) / ↑Zg * Complex.exp (↑(inner ℝ t x) * Complex.I) -/ ring_nf

lemma int_γ (g : Space → ℝ) : ∫ x, g x ∂γ = ∫ x, dens x * g x := by
  rw [γ_eq, integral_dens _ dens_cont.measurable dens_pos]; /-> ⊢ ∫ (x : Space), dens x • g x ∂ℙ = ∫ (x : Space), dens x * g x -/ rfl

lemma int_γγ (g : Pair → ℝ) : ∫ q, g q ∂γ.prod γ = ∫ q : Pair, dens q.1 * dens q.2 * g q := by
  rw [γ_eq, prod_withDensity (by fun_prop) (by fun_prop)]
  --> ⊢ (∫ (q : Space × Space), g q ∂(ℙ.prod ℙ).withDensity fun z => ENNReal.ofReal (dens z.1) * ENNReal.ofReal (dens z.2)) = …
  simp_rw [← ENNReal.ofReal_mul (dens_pos _).le]
  --> ⊢ (∫ (q : Space × Space), g q ∂(ℙ.prod ℙ).withDensity fun z => ENNReal.ofReal (dens z.1 * dens z.2)) = …
  exact integral_dens _ (by fun_prop) (fun q => mul_pos (dens_pos _) (dens_pos _)) _

/-- A direction in the plane of the two internal vectors. -/
structure Dir where
  (c s : ℝ)
  unit : c ^ 2 + s ^ 2 = 1

/-- The reflection whose components are the spectator's coordinate and the pair's. -/
def Dir.J (d : Dir) : Pair ≃L[ℝ] Pair := lin d.c d.s d.s (-d.c) (by have := d.unit; intro h; /-> this : d.c ^ 2 + d.s ^ 2 = 1;  h : d.c * -d.c - d.s * d.s = 0  ⊢ False -/ linarith)
lemma Dir.J_apply (d : Dir) (q : Pair) : d.J q = (d.c • q.1 + d.s • q.2, d.s • q.1 + -d.c • q.2) := rfl

@[simp] lemma Dir.JJ (d : Dir) (q : Pair) : d.J (d.J q) = q := by
  have := d.unit
  --> this : d.c ^ 2 + d.s ^ 2 = 1
  apply Prod.ext <;> simp only [Dir.J_apply] <;> match_scalars <;> linarith

lemma Dir.vol (d : Dir) (g : Pair → ℝ) : ∫ q, g (d.J q) = ∫ q, g q := by
  obtain ⟨c, hc, h⟩ := change_var volume volume d.J
  --> c : ℝ;  hc : 0 < c
  --> h : ∀ (g : Pair → ℝ), ∫ (x : Pair), g (d.J x) = c * ∫ (x : Pair), g x ∧ (Integrable g ℙ → Integrable (fun x => g (d.J x)) ℙ)
  have h1 := (h g).1
  --> h1 : ∫ (x : Pair), g (d.J x) = c * ∫ (x : Pair), g x
  have h2 := (h fun q => g (d.J q)).1
  --> h2 : ∫ (x : Pair), g (d.J (d.J x)) = c * ∫ (x : Pair), g (d.J x)
  simp only [Dir.JJ] at h2
  --> h2 : ∫ (x : Pair), g x = c * ∫ (x : Pair), g (d.J x)
  exact mul_left_cancel₀ (by positivity : 1 + c ≠ 0) (by linarith)

lemma Dir.norms (d : Dir) (q : Pair) : ‖(d.J q).1‖ ^ 2 + ‖(d.J q).2‖ ^ 2 = ‖q.1‖ ^ 2 + ‖q.2‖ ^ 2 := by
  simp only [normsq, ← Finset.sum_add_distrib, Dir.J_apply]
  --> ⊢ ∑ x, ((d.c • q.1 + d.s • q.2).ofLp x ^ 2 + (d.s • q.1 + -d.c • q.2).ofLp x ^ 2) = ∑ x, (q.1.ofLp x ^ 2 + q.2.ofLp x ^ 2)
  refine Finset.sum_congr rfl fun k _ => ?_
  --> k : Fin 3;  x✝ : k ∈ Finset.univ
  --> ⊢ (d.c • q.1 + d.s • q.2).ofLp k ^ 2 + (d.s • q.1 + -d.c • q.2).ofLp k ^ 2 = q.1.ofLp k ^ 2 + q.2.ofLp k ^ 2
  simp; /-> ⊢ (d.c * q.1.ofLp k + d.s * q.2.ofLp k) ^ 2 + (d.s * q.1.ofLp k + -(d.c * q.2.ofLp k)) ^ 2 = q.1.ofLp k ^ 2 + q.2.ofLp k ^ 2 -/ linear_combination (q.1 k ^ 2 + q.2 k ^ 2) * d.unit

lemma Dir.inv (d : Dir) (g : Pair → ℝ) : ∫ q, g (d.J q) ∂γ.prod γ = ∫ q, g q ∂γ.prod γ := by
  rw [int_γγ, int_γγ, ← d.vol]; congr 1; ext q
  --> q : Pair  ⊢ dens (d.J q).1 * dens (d.J q).2 * g (d.J (d.J q)) = dens q.1 * dens q.2 * g q
  simp only [Dir.JJ, dens, div_mul_div_comm, ← exp_add]
  --> ⊢ rexp (-‖(d.J q).1‖ ^ 2 / 2 + -‖(d.J q).2‖ ^ 2 / 2) / (Zg * Zg) * g q = rexp (-‖q.1‖ ^ 2 / 2 + -‖q.2‖ ^ 2 / 2) / (Zg * Zg) * g q
  congr 3; /-> ⊢ -‖(d.J q).1‖ ^ 2 / 2 + -‖(d.J q).2‖ ^ 2 / 2 = -‖q.1‖ ^ 2 / 2 + -‖q.2‖ ^ 2 / 2 -/ linarith [d.norms q]

section
variable {E : Type*} [NormedAddCommGroup E] {f g : E → ℝ}
/-- Bounded and continuous. -/
def BC (f : E → ℝ) : Prop := Continuous f ∧ ∃ C, ∀ x, |f x| ≤ C
lemma BC.const (c : ℝ) : BC fun _ : E => c := ⟨continuous_const, _, fun _ => le_rfl⟩
lemma BC.mul (hf : BC f) (hg : BC g) : BC fun x => f x * g x := by
  obtain ⟨h, C, hC⟩ := hf; obtain ⟨h', D, hD⟩ := hg
  --> h : Continuous[PseudoMetricSpace.toUniformSpace.toTopologicalSpace, _] f;  C : ℝ
  --> hC : ∀ (x : E), |f x| ≤ C;  h' : Continuous[PseudoMetricSpace.toUniformSpace.toTopologicalSpace, _] g
  --> D : ℝ;  hD : ∀ (x : E), |g x| ≤ D
  exact ⟨h.mul h', C * D, fun x => by
    --> x : E  ⊢ |(fun x => f x * g x) x| ≤ C * D
    rw [abs_mul]; /-> ⊢ |f x| * |g x| ≤ C * D -/ exact mul_le_mul (hC x) (hD x) (abs_nonneg _) ((abs_nonneg _).trans (hC x))⟩
lemma BC.sub (hf : BC f) (hg : BC g) : BC fun x => f x - g x := by
  obtain ⟨h, C, hC⟩ := hf; obtain ⟨h', D, hD⟩ := hg
  --> h : Continuous[PseudoMetricSpace.toUniformSpace.toTopologicalSpace, _] f;  C : ℝ
  --> hC : ∀ (x : E), |f x| ≤ C;  h' : Continuous[PseudoMetricSpace.toUniformSpace.toTopologicalSpace, _] g
  --> D : ℝ;  hD : ∀ (x : E), |g x| ≤ D
  exact ⟨h.sub h', C + D, fun x => (abs_sub _ _).trans (add_le_add (hC x) (hD x))⟩
lemma BC.comp {F : Type*} [NormedAddCommGroup F] (hf : BC f) (L : F → E) (hL : Continuous L := by fun_prop) :
    BC fun x => f (L x) := ⟨hf.1.comp hL, hf.2.imp fun _ h _ => h _⟩

/-- Bounded and Lipschitz. -/
def BL (L : ℝ) (f : E → ℝ) : Prop := (∀ x y, |f x - f y| ≤ L * ‖x - y‖) ∧ ∃ C, ∀ x, |f x| ≤ C
lemma BL.bc {L : ℝ} (h : BL L f) : BC f :=
  ⟨(LipschitzWith.of_dist_le' (K := L) (by simpa [dist_eq_norm] using h.1)).continuous, h.2⟩
lemma BL.sub {L : ℝ} (h : BL L f) (c : ℝ) : BL L fun x => f x - c :=
  ⟨by simpa using h.1, (h.bc.sub (.const c)).2⟩
lemma Test.bl [NormedSpace ℝ E] (h : Test f) : ∃ L, 0 ≤ L ∧ BL L f := by
  obtain ⟨L, hL⟩ := h.smooth.lipschitzWith_of_hasCompactSupport h.supp (by simp)
  --> L : NNReal;  hL : LipschitzWith L f
  exact ⟨L, L.2, fun x y => by simpa [dist_eq_norm] using hL.dist_le_mul x y, h.cont.bounded_above_of_compact_support h.supp⟩

variable [MeasurableSpace E] [BorelSpace E] {μ : Measure E} [IsProbabilityMeasure μ]
lemma BC.int (h : BC f) : Integrable f μ := by
  obtain ⟨h, C, hC⟩ := h
  --> h : Continuous[PseudoMetricSpace.toUniformSpace.toTopologicalSpace, _] f;  C : ℝ
  --> hC : ∀ (x : E), |f x| ≤ C
  exact Integrable.of_bound h.aestronglyMeasurable C (.of_forall hC)

lemma BC.expand (hf : BC f) (hg : BC g) (t : ℝ) : ∫ x, (t * f x - g x) ^ 2 ∂μ =
    t ^ 2 * ∫ x, f x * f x ∂μ - 2 * t * ∫ x, f x * g x ∂μ + ∫ x, g x * g x ∂μ := by
  have a := (BC.const (t ^ 2)).mul (hf.mul hf)
  --> a : BC fun x => t ^ 2 * (f x * f x)
  have b := (BC.const (2 * t)).mul (hf.mul hg)
  --> b : BC fun x => 2 * t * (f x * g x)
  rw [← integral_const_mul, ← integral_const_mul, ← integral_sub a.int b.int, ← integral_add (a.sub b).int (hg.mul hg).int]
  --> ⊢ ∫ (x : E), (t * f x - g x) ^ 2 ∂μ = ∫ (a : E), t ^ 2 * (f a * f a) - 2 * t * (f a * g a) + g a * g a ∂μ
  congr 1; ext x; /-> x : E  ⊢ (t * f x - g x) ^ 2 = t ^ 2 * (f x * f x) - 2 * t * (f x * g x) + g x * g x -/ ring

lemma BC.cs (hf : BC f) (hg : BC g) :
    (∫ x, f x * g x ∂μ) ^ 2 ≤ (∫ x, f x * f x ∂μ) * ∫ x, g x * g x ∂μ := by
  have := discrim_le_zero (a := ∫ x, f x * f x ∂μ) (b := -2 * ∫ x, f x * g x ∂μ) (c := ∫ x, g x * g x ∂μ) fun t => by
    --> t : ℝ
    --> ⊢ 0 ≤ (∫ (x : E), f x * f x ∂μ) * (t * t) + (-2 * ∫ (x : E), f x * g x ∂μ) * t + ∫ (x : E), g x * g x ∂μ
    have : 0 ≤ ∫ x, (t * f x - g x) ^ 2 ∂μ := by positivity
    linarith [hf.expand (μ := μ) hg t]
  --> this : discrim (∫ (x : E), f x * f x ∂μ) (-2 * ∫ (x : E), f x * g x ∂μ) (∫ (x : E), g x * g x ∂μ) ≤ 0
  unfold discrim at this; /-> this : (-2 * ∫ (x : E), f x * g x ∂μ) ^ 2 - (4 * ∫ (x : E), f x * f x ∂μ) * ∫ (x : E), g x * g x ∂μ ≤ 0 -/ linarith

lemma BC.var (hf : BC f) : ∫ x, (f x - ∫ y, f y ∂μ) ∂μ = 0 ∧
    ∫ x, (f x - ∫ y, f y ∂μ) * (f x - ∫ y, f y ∂μ) ∂μ = ∫ x, f x * f x ∂μ - (∫ y, f y ∂μ) ^ 2 := by
  refine ⟨by simp [integral_sub hf.int (integrable_const _)], ?_⟩
  --> ⊢ ∫ (x : E), (f x - ∫ (y : E), f y ∂μ) * (f x - ∫ (y : E), f y ∂μ) ∂μ = ∫ (x : E), f x * f x ∂μ - (∫ (y : E), f y ∂μ) ^ 2
  have := hf.expand (μ := μ) (.const (∫ y, f y ∂μ)) 1
  --> this : ∫ (x : E), (1 * f x - ∫ (y : E), f y ∂μ) ^ 2 ∂μ = 1 ^ 2 * ∫ (x : E), f x * f x ∂μ - 2 * 1 * ∫ (x : E), f x * ∫ (y : E), f y ∂μ ∂μ + ∫ (x : E), (∫ (y : E), f y ∂μ) * ∫ (y : E), f y ∂μ ∂μ
  simp [sq, integral_mul_const] at this; /-> this : ∫ (x : E), (f x - ∫ (y : E), f y ∂μ) * (f x - ∫ (y : E), f y ∂μ) ∂μ = ∫ (x : E), f x * f x ∂μ - 2 * ((∫ (y : E), f y ∂μ) * ∫ (y : E), f y ∂μ) + … -/ linarith
end

def avg (u : Pair → ℝ) (x : Space) : ℝ := ∫ y, u (x, y) ∂γ

lemma avg_bl {u : Pair → ℝ} (hu : BC u) {L : ℝ} (h : ∀ x x' y, |u (x, y) - u (x', y)| ≤ L * ‖x - x'‖) : BL L (avg u) := by
  refine ⟨fun x x' => ?_, hu.2.imp fun C hC x => ?_⟩
  --> x x' : Space  ⊢ |avg u x - avg u x'| ≤ L * ‖x - x'‖
  · rw [avg, avg, ← integral_sub (hu.comp fun y => (x, y)).int (hu.comp fun y => (x', y)).int]
    --> ⊢ |∫ (a : Space), u (x, a) - u (x', a) ∂γ| ≤ L * ‖x - x'‖
    simpa using norm_integral_le_of_norm_le_const (μ := γ) (f := fun y => u (x, y) - u (x', y)) (.of_forall (h x x'))
  --> C : ℝ;  hC : ∀ (x : Pair), |u x| ≤ C;  x : Space  ⊢ |avg u x| ≤ C
  · simpa [avg] using norm_integral_le_of_norm_le_const (μ := γ) (f := fun y => u (x, y)) (.of_forall fun y => hC _)

lemma avg_mul {u : Pair → ℝ} {f : Space → ℝ} (hu : BC u) (hf : BC f) :
    ∫ x, f x * avg u x ∂γ = ∫ q, f q.1 * u q ∂γ.prod γ := by
  rw [integral_prod _ ((hf.comp Prod.fst).mul hu).int]; /-> ⊢ ∫ (x : Space), f x * avg u x ∂γ = ∫ (x : Space), ∫ (y : Space), f (x, y).1 * u (x, y) ∂γ ∂γ -/ simp only [avg, integral_const_mul]

lemma avg_int {u : Pair → ℝ} (hu : BC u) : ∫ x, avg u x ∂γ = ∫ q, u q ∂γ.prod γ := (integral_prod _ hu.int).symm

/-- Mehler's operator. -/
def Dir.T (d : Dir) (f : Space → ℝ) : Space → ℝ := avg fun q => f (d.J q).1

lemma Dir.T_mul (d : Dir) {f g : Space → ℝ} (hf : BC f) (hg : BC g) :
    ∫ x, g x * d.T f x ∂γ = ∫ q, g q.1 * f (d.J q).1 ∂γ.prod γ := avg_mul (hf.comp _) hg

lemma Dir.T_bl (d : Dir) {f : Space → ℝ} {L : ℝ} (h : BL L f) : BL (L * |d.c|) (d.T f) :=
  avg_bl (h.bc.comp _) fun x x' y => (h.1 _ _).trans (by simp [Dir.J_apply, ← smul_sub, norm_smul, mul_assoc])

lemma norm_L2 : MemLp (fun x : Space => ‖x‖) 2 γ := (IsGaussian.memLp_two_id (μ := γ)).norm

lemma lip_var : ∃ C, ∀ L f, BL L f → ∫ x, f x ∂γ = 0 → ∫ x, f x * f x ∂γ ≤ L ^ 2 * C := by
  refine ⟨∫ x, (‖x‖ + ∫ y, ‖y‖ ∂γ) ^ 2 ∂γ, fun L f h h0 => ?_⟩
  --> L : ℝ;  f : Space → ℝ;  h : BL L f;  h0 : ∫ (x : Space), f x ∂γ = 0
  --> ⊢ ∫ (x : Space), f x * f x ∂γ ≤ L ^ 2 * ∫ (x : Space), (‖x‖ + ∫ (y : Space), ‖y‖ ∂γ) ^ 2 ∂γ
  have h1 := norm_L2.integrable (by simp)
  --> h1 : Integrable (fun x => ‖x‖) γ
  rw [← integral_const_mul]
  --> ⊢ ∫ (x : Space), f x * f x ∂γ ≤ ∫ (a : Space), L ^ 2 * (‖a‖ + ∫ (y : Space), ‖y‖ ∂γ) ^ 2 ∂γ
  refine integral_mono (h.bc.mul h.bc).int ((norm_L2.add (memLp_const _)).integrable_sq.const_mul _) fun x => ?_
  --> x : Space  ⊢ f x * f x ≤ L ^ 2 * (‖x‖ + ∫ (y : Space), ‖y‖ ∂γ) ^ 2
  have := norm_integral_le_of_norm_le (μ := γ) (f := fun y => f x - f y) (g := fun y => |L| * (‖x‖ + ‖y‖))
    (((integrable_const _).add h1).const_mul _) (.of_forall fun y => (h.1 x y).trans
      (mul_le_mul (le_abs_self L) (norm_sub_le x y) (norm_nonneg _) (abs_nonneg _)))
  --> this : ‖∫ (x_1 : Space), f x - f x_1 ∂γ‖ ≤ ∫ (x_1 : Space), |L| * (‖x‖ + ‖x_1‖) ∂γ
  rw [integral_sub (integrable_const _) h.bc.int, integral_const_mul, integral_add (integrable_const _) h1, h0] at this
  --> this : ‖∫ (a : Space), f x ∂γ - 0‖ ≤ |L| * (∫ (a : Space), ‖x‖ ∂γ + ∫ (a : Space), ‖a‖ ∂γ)
  have := pow_le_pow_left₀ (norm_nonneg _) this 2
  --> this : ‖∫ (a : Space), f x ∂γ - 0‖ ^ 2 ≤ (|L| * (∫ (a : Space), ‖x‖ ∂γ + ∫ (a : Space), ‖a‖ ∂γ)) ^ 2
  simpa [mul_pow, ← sq] using this

lemma logconvex {a : ℕ → ℝ} {C r : ℝ} (hr : 0 ≤ r) (h0 : ∀ n, 0 ≤ a n) (h1 : ∀ n, a (n + 1) ^ 2 ≤ a n * a (n + 2))
    (h2 : ∀ n, a n ≤ C * r ^ n) : a 1 ≤ r * a 0 := by
  by_contra! h
  --> h : r * a 0 < a 1  ⊢ False
  have p1 : 0 < a 1 := lt_of_le_of_lt (mul_nonneg hr (h0 0)) h
  have p0 : 0 < a 0 := (h0 0).lt_of_ne fun e => by have := h1 0; rw [← e] at this; /-> e : 0 = a 0;  this : a (0 + 1) ^ 2 ≤ 0 * a (0 + 2) -/ nlinarith
  set q := a 1 / a 0
  have hq : r < q := (lt_div_iff₀ p0).2 h
  have q0 : 0 < q := by linarith
  have k : ∀ n, a 0 * q ^ n ≤ a n ∧ q * a n ≤ a (n + 1) := by
    intro n; induction n with
    --> ⊢ a 0 * q ^ 0 ≤ a 0 ∧ q * a 0 ≤ a (0 + 1)
    | zero => simp [q, p0.ne']
    | succ n ih =>
      --> n : ℕ;  ih : a 0 * q ^ n ≤ a n ∧ q * a n ≤ a (n + 1)
      --> ⊢ a 0 * q ^ (n + 1) ≤ a (n + 1) ∧ q * a (n + 1) ≤ a (n + 1 + 1)
      have : 0 < a n := lt_of_lt_of_le (by positivity) ih.1
      refine ⟨by rw [pow_succ]; nlinarith [ih.1, ih.2], le_of_mul_le_mul_left ?_ this⟩
      --> ⊢ a n * (q * a (n + 1)) ≤ a n * a (n + 1 + 1)
      nlinarith [h1 n, ih.2, h0 (n + 1)]
  have := ge_of_tendsto' ((tendsto_pow_atTop_nhds_zero_of_lt_one (div_nonneg hr q0.le) ((div_lt_one q0).2 hq)).const_mul C)
    (b := a 0) fun n => by
      --> n : ℕ  ⊢ a 0 ≤ C * (r / q) ^ n
      rw [div_pow, ← mul_div_assoc, le_div_iff₀ (by positivity)]; /-> ⊢ a 0 * q ^ n ≤ C * r ^ n -/ exact (k n).1.trans (h2 n)
  --> this : a 0 ≤ C * 0
  linarith

/-- Gebelein's inequality. -/
lemma Dir.gebelein (d : Dir) {f g : Space → ℝ} {L : ℝ} (hf : BL L f) (hg : BC g) (h0 : ∫ x, f x ∂γ = 0) :
    ∫ q, g q.1 * f (d.J q).1 ∂γ.prod γ ≤ |d.c| * √(∫ x, g x * g x ∂γ) * √(∫ x, f x * f x ∂γ) := by
  let F : ℕ → Space → ℝ := fun n => Nat.rec f (fun _ => d.T) n
  have hF : ∀ n, BL (L * |d.c| ^ n) (F n) ∧ ∫ x, F n x ∂γ = 0 := by
    intro n; induction n with
    --> ⊢ BL (L * |d.c| ^ 0) (F 0) ∧ ∫ (x : Space), F 0 x ∂γ = 0
    | zero => simpa using ⟨hf, h0⟩
    | succ n ih =>
      --> n : ℕ;  ih : BL (L * |d.c| ^ n) (F n) ∧ ∫ (x : Space), F n x ∂γ = 0
      --> ⊢ BL (L * |d.c| ^ (n + 1)) (F (n + 1)) ∧ ∫ (x : Space), F (n + 1) x ∂γ = 0
      refine ⟨by rw [pow_succ, ← mul_assoc]; exact d.T_bl ih.1, (avg_int (ih.1.bc.comp _)).trans ?_⟩
      --> ⊢ ∫ (q : Space × Space), F n (d.J q).1 ∂γ.prod γ = 0
      rw [d.inv fun q => F n q.1, integral_fun_fst]; /-> ⊢ γ.real univ • ∫ (x : Space), F n x ∂γ = 0 -/ simp [ih.2]
  have B := fun n => (hF n).1.bc
  --> B : ∀ (n : ℕ), BC (F n)
  obtain ⟨C, hC⟩ := lip_var
  --> C : ℝ
  --> hC : ∀ (L : ℝ) (f : Space → ℝ), BL L f → ∫ (x : Space), f x ∂γ = 0 → ∫ (x : Space), f x * f x ∂γ ≤ L ^ 2 * C
  have pos : ∀ u : Space → ℝ, 0 ≤ ∫ x, u x * u x ∂γ := fun u => integral_nonneg fun x => mul_self_nonneg _
  have key := logconvex (a := fun n => ∫ x, F n x * F n x ∂γ) (C := L ^ 2 * C) (r := |d.c| ^ 2) (by positivity)
    (fun n => pos _) (fun n => by
      --> n : ℕ
      --> ⊢ (∫ (x : Space), F (n + 1) x * F (n + 1) x ∂γ) ^ 2 ≤ (∫ (x : Space), F n x * F n x ∂γ) * ∫ (x : Space), F (n + 2) x * F (n + 2) x ∂γ
      refine le_of_eq_of_le ?_ ((B n).cs (B (n + 2)))
      --> ⊢ (∫ (x : Space), F (n + 1) x * F (n + 1) x ∂γ) ^ 2 = (∫ (x : Space), F n x * F (n + 2) x ∂γ) ^ 2
      congr 1
      --> ⊢ ∫ (x : Space), F (n + 1) x * F (n + 1) x ∂γ = ∫ (x : Space), F n x * F (n + 2) x ∂γ
      refine (d.T_mul (B n) (B (n + 1))).trans (Eq.trans ?_ (d.T_mul (B (n + 1)) (B n)).symm)
      --> ⊢ ∫ (q : Space × Space), F (n + 1) q.1 * F n (d.J q).1 ∂γ.prod γ = ∫ (q : Space × Space), F n q.1 * F (n + 1) (d.J q).1 ∂γ.prod γ
      rw [← d.inv]; /-> ⊢ ∫ (q : Space × Space), F (n + 1) (d.J q).1 * F n (d.J (d.J q)).1 ∂γ.prod γ = … -/ simp only [Dir.JJ, mul_comm])
    (fun n => (hC _ _ (hF n).1 (hF n).2).trans_eq (by ring))
  --> key : ∫ (x : Space), F 1 x * F 1 x ∂γ ≤ |d.c| ^ 2 * ∫ (x : Space), F 0 x * F 0 x ∂γ
  rw [← d.T_mul hf.bc hg]
  --> ⊢ ∫ (x : Space), g x * d.T f x ∂γ ≤ |d.c| * √(∫ (x : Space), g x * g x ∂γ) * √(∫ (x : Space), f x * f x ∂γ)
  refine le_of_sq_le_sq ((hg.cs (B 1)).trans ?_) (by positivity)
  --> ⊢ (∫ (x : Space), g x * g x ∂γ) * ∫ (x : Space), F 1 x * F 1 x ∂γ ≤ (… * √(∫ (x : Space), f x * f x ∂γ)) ^ 2
  rw [mul_pow, mul_pow, sq_sqrt (pos _), sq_sqrt (pos _)]
  --> ⊢ … ≤ (|d.c| ^ 2 * ∫ (x : Space), g x * g x ∂γ) * ∫ (x : Space), f x * f x ∂γ
  exact (mul_le_mul_of_nonneg_left key (pos _)).trans_eq (by simp only [F, Nat.rec_zero]; /-> ⊢ (∫ (x : Space), g x * g x ∂γ) * (|d.c| ^ 2 * ∫ (x : Space), f x * f x ∂γ) = … -/ ring)

lemma second_moment (D : Space →L[ℝ] ℝ) : ∫ y, D y ^ 2 ∂γ = ∑ k, D (ax k) ^ 2 := by
  rw [← variance_of_integral_eq_zero (by fun_prop) (integral_strongDual_stdGaussian D), variance_dual_stdGaussian,
    (EuclideanSpace.basisFun (Fin 3) ℝ).norm_dual]
  --> ⊢ ∑ i, D ((EuclideanSpace.basisFun (Fin 3) ℝ) i) ^ 2 = ∑ k, D (ax k) ^ 2
  simp [ax]

/-- Poincaré's inequality is the limit of Gebelein's for small angles. -/
lemma poincare {f : Space → ℝ} (hf : Test f) :
    ∫ x, f x * f x ∂γ - (∫ x, f x ∂γ) ^ 2 ≤ ∫ x, ∑ k, fderiv ℝ f x (ax k) ^ 2 ∂γ := by
  obtain ⟨L, L0, hL⟩ := hf.bl
  --> L : ℝ;  L0 : 0 ≤ L;  hL : BL L f
  have := hf.cont; have := hf.dcont
  --> this✝ : Continuous f;  this : Continuous (fderiv ℝ f)
  set v := ∫ x, f x * f x ∂γ - (∫ x, f x ∂γ) ^ 2
  --> ⊢ v ≤ ∫ (x : Space), ∑ k, (fderiv ℝ f x) (ax k) ^ 2 ∂γ
  let cs : ℝ → ℝ := fun t => (1 - t ^ 2) / (1 + t ^ 2)
  let sn : ℝ → ℝ := fun t => 2 * t / (1 + t ^ 2)
  let G : ℝ → Pair → ℝ := fun t q => ((f (cs t • q.1 + sn t • q.2) - f q.1) / t) ^ 2
  have low : ∀ t ∈ Ioo (0 : ℝ) 1, 4 * v / (1 + t ^ 2) ≤ ∫ q, G t q ∂γ.prod γ := by
    rintro t ⟨t0, t1⟩
    --> t : ℝ;  t0 : 0 < t;  t1 : t < 1
    let d : Dir := ⟨cs t, sn t, by simp only [cs, sn]; field_simp; /-> ⊢ (1 - t ^ 2) ^ 2 + t ^ 2 * 2 ^ 2 = (1 + t ^ 2) ^ 2 -/ ring⟩
    have hu := hL.sub (∫ x, f x ∂γ)
    --> hu : BL L fun x => f x - ∫ (x : Space), f x ∂γ
    obtain ⟨v1, v2⟩ := hL.bc.var (μ := γ)
    --> v1 : ∫ (x : Space), f x - ∫ (y : Space), f y ∂γ ∂γ = 0
    --> v2 : ∫ (x : Space), (f x - ∫ (y : Space), f y ∂γ) * (f x - ∫ (y : Space), f y ∂γ) ∂γ = ∫ (x : Space), f x * f x ∂γ - (∫ (y : Space), f y ∂γ) ^ 2
    have h1 := d.gebelein hu hu.bc v1
    --> h1 : ∫ (q : Space × Space), (f q.1 - ∫ (x : Space), f x ∂γ) * (f (d.J q).1 - ∫ (x : Space), f x ∂γ) ∂γ.prod γ ≤ |d.c| * √(∫ (x : Space), (f x - ∫ (x : Space), f x ∂γ) * (f x - ∫ (x : Space), f x ∂γ) ∂γ) * √(∫ (x : Space), (f x - ∫ (x : Space), f x ∂γ) * (f x - ∫ (x : Space), f x ∂γ) ∂γ)
    rw [mul_assoc, mul_self_sqrt (integral_nonneg fun x => mul_self_nonneg _), v2,
      abs_of_nonneg (div_nonneg (by nlinarith) (by positivity))] at h1
    --> h1 : … ≤ d.c * (∫ (x : Space), f x * f x ∂γ - (∫ (y : Space), f y ∂γ) ^ 2)
    have h2 := (hu.bc.comp Prod.fst).expand (μ := γ.prod γ) (hu.bc.comp fun q => (d.J q).1) 1
    rw [d.inv fun q => (f q.1 - ∫ x, f x ∂γ) * (f q.1 - ∫ x, f x ∂γ),
      integral_fun_fst fun x => (f x - ∫ x, f x ∂γ) * (f x - ∫ x, f x ∂γ), v2] at h2
    --> h2 : ∫ (x : Space × Space), (1 * (f x.1 - ∫ (x : Space), f x ∂γ) - (f (d.J x).1 - ∫ (x : Space), f x ∂γ)) ^ 2 ∂γ.prod γ = 1 ^ 2 * γ.real univ • (∫ (x : Space), f x * f x ∂γ - (∫ (y : Space), f y ∂γ) ^ 2) - 2 * 1 * ∫ (x : Space × Space), (f x.1 - ∫ (x : Space), f x ∂γ) * (f (d.J x).1 - ∫ (x : Space), f x ∂γ) ∂γ.prod γ + γ.real univ • (∫ (x : Space), f x * f x ∂γ - (∫ (y : Space), f y ∂γ) ^ 2)
    simp only [one_mul, sub_sub_sub_cancel_right, probReal_univ, one_smul] at h2
    --> h2 : ∫ (x : Space × Space), (f x.1 - f (d.J x).1) ^ 2 ∂γ.prod γ = 1 ^ 2 * (∫ (x : Space), f x * f x ∂γ - (∫ (x : Space), f x ∂γ) ^ 2) - … + (∫ (x : Space), f x * f x ∂γ - (∫ (x : Space), f x ∂γ) ^ 2)
    simp only [G, div_pow, integral_div, sub_sq_comm _ (f (Prod.fst _))]
    --> ⊢ 4 * v / (1 + t ^ 2) ≤ (∫ (a : Space × Space), (f a.1 - f (cs t • a.1 + sn t • a.2)) ^ 2 ∂γ.prod γ) / t ^ 2
    rw [le_div_iff₀ (by positivity)]
    --> ⊢ 4 * v / (1 + t ^ 2) * t ^ 2 ≤ ∫ (a : Space × Space), (f a.1 - f (cs t • a.1 + sn t • a.2)) ^ 2 ∂γ.prod γ
    refine le_of_le_of_eq ?_ h2.symm
    --> ⊢ 4 * v / (1 + t ^ 2) * t ^ 2 ≤ 1 ^ 2 * (∫ (x : Space), f x * f x ∂γ - (∫ (x : Space), f x ∂γ) ^ 2) - 2 * 1 * ∫ (x : Space × Space), (f x.1 - ∫ (x : Space), f x ∂γ) * (f (d.J x).1 - ∫ (x : Space), f x ∂γ) ∂γ.prod γ + (∫ (x : Space), f x * f x ∂γ - (∫ (x : Space), f x ∂γ) ^ 2)
    have : 4 * v / (1 + t ^ 2) * t ^ 2 = 2 * v - 2 * ((1 - t ^ 2) / (1 + t ^ 2) * v) := by field_simp; /-> ⊢ 4 * v * t ^ 2 = v * 2 * (1 + t ^ 2 - (1 - t ^ 2)) -/ ring
    linarith
  have bi : Integrable (fun q : Pair => (2 * L * (‖q.1‖ + ‖q.2‖)) ^ 2) (γ.prod γ) :=
    (((norm_L2.comp_fst γ).add (norm_L2.comp_snd γ)).const_mul _).integrable_sq
  have ev : ∀ᶠ t in 𝓝[>] (0 : ℝ), t ∈ Ioo (0 : ℝ) 1 := Ioo_mem_nhdsGT one_pos
  have bd : ∀ t ∈ Ioo (0 : ℝ) 1, ∀ q, ‖G t q‖ ≤ (2 * L * (‖q.1‖ + ‖q.2‖)) ^ 2 := by
    rintro t ⟨t0, t1⟩ q
    --> t : ℝ;  t0 : 0 < t;  t1 : t < 1;  q : Pair
    simp only [G, norm_pow]; gcongr
    --> ⊢ ‖(f (cs t • q.1 + sn t • q.2) - f q.1) / t‖ ≤ 2 * L * (‖q.1‖ + ‖q.2‖)
    rw [norm_div, norm_of_nonneg t0.le, div_le_iff₀ t0]
    --> ⊢ ‖f (cs t • q.1 + sn t • q.2) - f q.1‖ ≤ 2 * L * (‖q.1‖ + ‖q.2‖) * t
    refine (hL.1 _ _).trans ?_
    --> ⊢ L * ‖cs t • q.1 + sn t • q.2 - q.1‖ ≤ 2 * L * (‖q.1‖ + ‖q.2‖) * t
    have e : cs t • q.1 + sn t • q.2 - q.1 = sn t • (q.2 - t • q.1) := by
      simp only [cs, sn]; match_scalars <;> field_simp; /-> ⊢ 1 - t ^ 2 - (1 + t ^ 2) = -(t ^ 2 * 2) -/ ring
    have s1 : sn t ≤ 2 * t := div_le_self (by positivity) (by nlinarith)
    have s2 : ‖q.2 - t • q.1‖ ≤ ‖q.1‖ + ‖q.2‖ := (norm_sub_le _ _).trans (by
      --> ⊢ ‖q.2‖ + ‖t • q.1‖ ≤ ‖q.1‖ + ‖q.2‖
      rw [norm_smul, norm_of_nonneg t0.le]; /-> ⊢ ‖q.2‖ + t * ‖q.1‖ ≤ ‖q.1‖ + ‖q.2‖ -/ nlinarith [norm_nonneg q.1])
    rw [e, norm_smul, norm_of_nonneg (by positivity)]
    --> ⊢ L * (sn t * ‖q.2 - t • q.1‖) ≤ 2 * L * (‖q.1‖ + ‖q.2‖) * t
    calc _ ≤ L * (2 * t * (‖q.1‖ + ‖q.2‖)) := by gcongr
      _ = _ := by ring
  have lim : ∀ q : Pair, Tendsto (fun t => G t q) (𝓝[>] 0) (𝓝 ((2 * fderiv ℝ f q.1 q.2) ^ 2)) := by
    intro q
    --> q : Pair
    have h1 := ((hasDerivAt_pow 2 (0 : ℝ)).const_sub 1).fun_div ((hasDerivAt_pow 2 (0 : ℝ)).const_add 1) (by simp)
    --> h1 : HasDerivAt (fun y => (1 - y ^ 2) / (1 + y ^ 2)) ((-(↑2 * 0 ^ (2 - 1)) * (1 + 0 ^ 2) - (1 - 0 ^ 2) * (↑2 * 0 ^ (2 - 1))) / (1 + 0 ^ 2) ^ 2) 0
    have h2 := ((hasDerivAt_id' (0 : ℝ)).const_mul 2).fun_div ((hasDerivAt_pow 2 (0 : ℝ)).const_add 1) (by simp)
    --> h2 : HasDerivAt (fun y => 2 * y / (1 + y ^ 2)) ((2 * 1 * (1 + 0 ^ 2) - 2 * 0 * (↑2 * 0 ^ (2 - 1))) / (1 + 0 ^ 2) ^ 2) 0
    have := ((hf.diff _).hasFDerivAt.comp_hasDerivAt 0 ((h1.smul_const q.1).fun_add (h2.smul_const q.2))).tendsto_slope_zero_right.pow 2
    simpa [G, cs, sn, inv_mul_eq_div] using this
  have T := tendsto_integral_filter_of_dominated_convergence (F := G) _
    (.of_forall fun t => Continuous.aestronglyMeasurable (by fun_prop)) (ev.mono fun t ht => .of_forall (bd t ht)) bi (.of_forall lim)
  --> T : Tendsto (fun n => ∫ (a : Pair), G n a ∂γ.prod γ) (𝓝[>] 0) (𝓝 (∫ (a : Pair), (2 * (fderiv ℝ f a.1) a.2) ^ 2 ∂γ.prod γ))
  have I : Integrable (fun q : Pair => (2 * fderiv ℝ f q.1 q.2) ^ 2) (γ.prod γ) :=
    bi.mono' (Continuous.aestronglyMeasurable (by fun_prop)) (.of_forall fun q => le_of_tendsto (lim q).norm (ev.mono fun t ht => bd t ht q))
  have T0 : ContinuousAt (fun t : ℝ => 4 * v / (1 + t ^ 2)) 0 := by fun_prop (disch := simp)
  have := le_of_tendsto_of_tendsto (T0.tendsto.mono_left nhdsWithin_le_nhds) T (ev.mono low)
  --> this : 4 * v / (1 + 0 ^ 2) ≤ ∫ (a : Pair), (2 * (fderiv ℝ f a.1) a.2) ^ 2 ∂γ.prod γ
  rw [integral_prod _ I] at this
  --> this : 4 * v / (1 + 0 ^ 2) ≤ ∫ (x : Space), ∫ (y : Space), (2 * (fderiv ℝ f (x, y).1) (x, y).2) ^ 2 ∂γ ∂γ
  simp only [mul_pow, integral_const_mul, second_moment] at this
  --> this : 4 * v / (1 + 0 ^ 2) ≤ 2 ^ 2 * ∫ (a : Space), ∑ k, (fderiv ℝ f a) (ax k) ^ 2 ∂γ
  linarith

/-- The projections on the three pairs' Gaussian states are nearly independent, apart from the constants. -/
lemma three_proj (d : Fin 3 → Dir) (a : Fin 3 → ℝ) (ha : ∀ i, 0 ≤ a i) {Λ : ℝ} (hΛ : 0 < Λ)
    (hp : ∀ x : Fin 3 → ℝ, ∑ i, ∑ j, a i * a j * (|(d i).c * (d j).c + (d i).s * (d j).s| * x i * x j) ≤ Λ * ∑ i, a i * x i ^ 2)
    {u : Pair → ℝ} {L : ℝ} (hu : BL L u) :
    ∑ i, a i * ∫ z, avg (fun q => u ((d i).J q)) z ^ 2 ∂γ ≤
      Λ * ∫ q, u q * u q ∂γ.prod γ + (∑ i, a i) * (∫ q, u q ∂γ.prod γ) ^ 2 := by
  set m := ∫ q, u q ∂γ.prod γ
  --> ⊢ … ≤ … + (∑ i, a i) * m ^ 2
  let A := fun i => avg fun q => u ((d i).J q)
  have hA : ∀ i, BL (L * max |(d i).c| |(d i).s|) (A i) := fun i => avg_bl (hu.bc.comp _) fun x x' y =>
    (hu.1 _ _).trans (by simp [Dir.J_apply, ← smul_sub, norm_smul, mul_assoc, max_mul_of_nonneg])
  have mA : ∀ i, ∫ z, A i z ∂γ = m := fun i => (avg_int (hu.bc.comp _)).trans ((d i).inv u)
  let F := fun i z => A i z - m
  have hF := fun i => (hA i).sub m
  --> hF : ∀ (i : Fin 3), BL (L * max |(d i).c| |(d i).s|) fun x => A i x - m
  have var := fun i => (hA i).bc.var (μ := γ)
  --> var : ∀ (i : Fin 3), ∫ (x : Space), A i x - ∫ (y : Space), A i y ∂γ ∂γ = 0 ∧ ∫ (x : Space), (A i x - ∫ (y : Space), A i y ∂γ) * (A i x - ∫ (y : Space), A i y ∂γ) ∂γ = ∫ (x : Space), A i x * A i x ∂γ - (∫ (y : Space), A i y ∂γ) ^ 2
  simp only [mA] at var
  --> var : ∀ (i : Fin 3), ∫ (x : Space), A i x - m ∂γ = 0 ∧ ∫ (x : Space), (A i x - m) * (A i x - m) ∂γ = ∫ (x : Space), A i x * A i x ∂γ - m ^ 2
  let N := fun i => ∫ z, F i z * F i z ∂γ
  have N0 : ∀ i, 0 ≤ N i := fun i => integral_nonneg fun x => mul_self_nonneg _
  let P := fun i (q : Pair) => F i ((d i).J q).1
  have hP : ∀ i, BC (P i) := fun i => (hF i).bc.comp fun q => ((d i).J q).1
  have h1 : ∀ i, ∫ q, u q * P i q ∂γ.prod γ = N i := fun i => by
    --> i : Fin 3  ⊢ ∫ (q : Space × Space), u q * P i q ∂γ.prod γ = N i
    rw [← (d i).inv]; simp only [P, Dir.JJ, mul_comm (u _)]
    --> ⊢ ∫ (q : Space × Space), F i q.1 * u ((d i).J q) ∂γ.prod γ = N i
    rw [← avg_mul (hu.bc.comp _) (hF i).bc]
    --> ⊢ ∫ (x : Space), (A i x - m) * avg (fun x => u ((d i).J x)) x ∂γ = N i
    simp only [N, F, mul_sub (_ - m)]
    --> ⊢ … = ∫ (z : Space), (A i z - m) * A i z - (A i z - m) * m ∂γ
    rw [integral_sub ((hF i).bc.mul (hA i).bc).int ((hF i).bc.int.mul_const _), integral_mul_const, (var i).1]; /-> ⊢ ∫ (x : Space), (A i x - m) * avg (fun x => u ((d i).J x)) x ∂γ = ∫ (a : Space), (A i a - m) * A i a ∂γ - 0 * m -/ simp [A]
  have h2 : ∀ i j, ∫ q, P i q * P j q ∂γ.prod γ ≤ |(d i).c * (d j).c + (d i).s * (d j).s| * √(N i) * √(N j) := fun i j => by
    --> i j : Fin 3
    --> ⊢ ∫ (q : Space × Space), P i q * P j q ∂γ.prod γ ≤ |(d i).c * (d j).c + (d i).s * (d j).s| * √(N i) * √(N j)
    let e : Dir := ⟨(d i).c * (d j).c + (d i).s * (d j).s, (d j).c * (d i).s - (d j).s * (d i).c, by
      --> ⊢ ((d i).c * (d j).c + (d i).s * (d j).s) ^ 2 + ((d j).c * (d i).s - (d j).s * (d i).c) ^ 2 = 1
      linear_combination (d i).unit + ((d i).c ^ 2 + (d i).s ^ 2) * (d j).unit⟩
    refine le_of_eq_of_le ?_ (e.gebelein (hF j) (hF i).bc (var j).1)
    --> ⊢ ∫ (q : Space × Space), P i q * P j q ∂γ.prod γ = ∫ (q : Space × Space), F i q.1 * F j (e.J q).1 ∂γ.prod γ
    rw [← (d i).inv]; congr 1; ext q
    --> q : Space × Space  ⊢ P i ((d i).J q) * P j ((d i).J q) = F i q.1 * F j (e.J q).1
    simp only [P, F, Dir.JJ]; congr 3; simp only [Dir.J_apply, e]; /-> ⊢ (d j).c • ((d i).c • q.1 + (d i).s • q.2) + (d j).s • ((d i).s • q.1 + -(d i).c • q.2) = ((d i).c * (d j).c + (d i).s * (d j).s) • q.1 + ((d j).c * (d i).s - (d j).s * (d i).c) • q.2 -/ module
  have hS : BC fun q => ∑ i, a i * P i q := by
    simpa [Fin.sum_univ_three] using (((BC.const (a 0)).mul (hP 0)).sub ((BC.const (-a 1)).mul (hP 1))).sub ((BC.const (-a 2)).mul (hP 2))
  have ex := (integral_nonneg fun q => sq_nonneg _).trans_eq (hu.bc.expand (μ := γ.prod γ) hS Λ)
  --> ex : 0 ≤ Λ ^ 2 * ∫ (x : Space × Space), u x * u x ∂γ.prod γ - 2 * Λ * ∫ (x : Space × Space), u x * ∑ i, a i * P i x ∂γ.prod γ + ∫ (x : Space × Space), (∑ i, a i * P i x) * ∑ i, a i * P i x ∂γ.prod γ
  have e1 : ∫ q, u q * ∑ i, a i * P i q ∂γ.prod γ = ∑ i, a i * N i := by
    simp only [Finset.mul_sum, mul_left_comm (u _)]
    --> ⊢ ∫ (q : Space × Space), ∑ x, a x * (u q * P x q) ∂γ.prod γ = ∑ i, a i * N i
    rw [integral_finsetSum _ fun i _ => (hu.bc.mul (hP i)).int.const_mul _]; /-> ⊢ ∑ i, ∫ (a_1 : Pair), a i * (u a_1 * P i a_1) ∂γ.prod γ = ∑ i, a i * N i -/ simp only [integral_const_mul, h1]
  have e2 : ∫ q, (∑ i, a i * P i q) * ∑ i, a i * P i q ∂γ.prod γ ≤ Λ * ∑ i, a i * N i := by
    have := hp fun i => √(N i)
    --> this : ∑ i, ∑ j, a i * a j * (|(d i).c * (d j).c + (d i).s * (d j).s| * √(N i) * √(N j)) ≤ Λ * ∑ i, a i * √(N i) ^ 2
    simp only [sq_sqrt (N0 _)] at this
    --> this : ∑ i, ∑ j, a i * a j * (|(d i).c * (d j).c + (d i).s * (d j).s| * √(N i) * √(N j)) ≤ Λ * ∑ x, a x * N x
    refine le_trans ?_ this
    --> ⊢ … ≤ ∑ i, ∑ j, a i * a j * (|(d i).c * (d j).c + (d i).s * (d j).s| * √(N i) * √(N j))
    simp only [Finset.sum_mul_sum, mul_mul_mul_comm (a _) (P _ _)]
    --> ⊢ ∫ (q : Space × Space), ∑ x, ∑ x_1, a x * a x_1 * (P x q * P x_1 q) ∂γ.prod γ ≤ …
    rw [integral_finsetSum _ fun i _ => integrable_finsetSum _ fun j _ => ((hP i).mul (hP j)).int.const_mul _]
    --> ⊢ ∑ i, ∫ (a_1 : Pair), ∑ i_1, a i * a i_1 * (P i a_1 * P i_1 a_1) ∂γ.prod γ ≤ …
    refine Finset.sum_le_sum fun i _ => ?_
    --> i : Fin 3;  x✝ : i ∈ Finset.univ
    --> ⊢ ∫ (a_1 : Pair), ∑ i_1, a i * a i_1 * (P i a_1 * P i_1 a_1) ∂γ.prod γ ≤ ∑ j, a i * a j * (|(d i).c * (d j).c + (d i).s * (d j).s| * √(N i) * √(N j))
    rw [integral_finsetSum _ fun j _ => ((hP i).mul (hP j)).int.const_mul _]
    --> ⊢ ∑ i_1, ∫ (a_1 : Pair), a i * a i_1 * (P i a_1 * P i_1 a_1) ∂γ.prod γ ≤ …
    refine Finset.sum_le_sum fun j _ => ?_
    --> j : Fin 3;  x✝ : j ∈ Finset.univ  ⊢ ∫ (a_1 : Pair), a i * a j * (P i a_1 * P j a_1) ∂γ.prod γ ≤ …
    rw [integral_const_mul]; /-> ⊢ a i * a j * ∫ (a : Pair), P i a * P j a ∂γ.prod γ ≤ … -/ exact mul_le_mul_of_nonneg_left (h2 i j) (mul_nonneg (ha i) (ha j))
  rw [e1] at ex
  --> ex : 0 ≤ … - 2 * Λ * ∑ i, a i * N i + …
  have fin : ∑ i, a i * N i ≤ Λ * ∫ q, u q * u q ∂γ.prod γ := le_of_mul_le_mul_left (by linarith) hΛ
  simp only [N, F, (var _).2, mul_sub (a _), Finset.sum_sub_distrib, ← Finset.sum_mul] at fin
  --> fin : ∑ x, a x * ∫ (x_1 : Space), A x x_1 * A x x_1 ∂γ - (∑ i, a i) * m ^ 2 ≤ …
  simp only [sq (avg _ _)]; /-> ⊢ ∑ x, a x * ∫ (z : Space), avg (fun q => u ((d x).J q)) z * avg (fun q => u ((d x).J q)) z ∂γ ≤ … -/ linarith

end HP
end

/-! # The two-body (meson) inequality -/
noncomputable section
namespace HP
open Real Set Filter Topology

/-- The normalized Gaussian wave function. -/
def gs (x : Space) : ℝ := exp (-‖x‖ ^ 2 / 4) / √Zg
lemma gs_pos (x : Space) : 0 < gs x := div_pos (exp_pos _) (sqrt_pos.2 Zg_pos)
lemma gs_sq (x : Space) : gs x ^ 2 = dens x := by
  rw [gs, div_pow, sq_sqrt Zg_pos.le, sq (exp _), ← exp_add, dens]; congr 2; /-> ⊢ -‖x‖ ^ 2 / 4 + -‖x‖ ^ 2 / 4 = -‖x‖ ^ 2 / 2 -/ ring
lemma gs_smooth : ContDiff ℝ (⊤ : ℕ∞) gs := (((contDiff_norm_sq ℝ).neg.div_const 4).exp).div_const _

/-- `-Δ + W + β |gs⟩⟨gs|` is nonnegative. -/
def Meson (W : ℝ → ℝ) (β : ℝ) : Prop := ∀ f : Space → ℝ, Test f →
  0 ≤ (∫ x, (∑ k, fderiv ℝ f x (ax k) ^ 2 + W ‖x‖ * f x ^ 2)) + β * (∫ x, gs x * f x) ^ 2

lemma poincare_scaled {κ : ℝ} (hκ : 0 < κ) {f : Space → ℝ} (hf : Test f) :
    0 ≤ (∫ x, exp (-((1 - κ ^ 2) / 2 * ‖x‖ ^ 2)) *
      (∑ k, (fderiv ℝ f x (ax k) + (κ ^ 2 - 1 / 2) * x k * f x) ^ 2 - κ ^ 2 * f x ^ 2)) + κ ^ 5 * (∫ x, gs x * f x) ^ 2 := by
  let w := fun x : Space => exp ((κ ^ 2 / 2 - 1 / 4) * ‖x‖ ^ 2) * f x
  have hw : Test w := hf.mul (contDiff_const.mul (contDiff_norm_sq ℝ)).exp
  have dw : ∀ x k, fderiv ℝ w x (ax k) =
      exp ((κ ^ 2 / 2 - 1 / 4) * ‖x‖ ^ 2) * (fderiv ℝ f x (ax k) + (κ ^ 2 - 1 / 2) * x k * f x) := fun x k => by
    --> x : Space;  k : Fin 3  ⊢ (fderiv ℝ w x) (ax k) = rexp ((κ ^ 2 / 2 - 1 / 4) * ‖x‖ ^ 2) * …
    rw [((((hasStrictFDerivAt_norm_sq x).hasFDerivAt.const_mul _).exp).fun_mul (hf.diff x).hasFDerivAt).fderiv]
    --> ⊢ (… • fderiv ℝ f x + f x • rexp ((κ ^ 2 / 2 - 1 / 4) * ‖x‖ ^ 2) • (κ ^ 2 / 2 - 1 / 4) • 2 • (innerSL ℝ) x) (ax k) = rexp ((κ ^ 2 / 2 - 1 / 4) * ‖x‖ ^ 2) * …
    simp [inner_ax]; /-> ⊢ rexp ((κ ^ 2 / 2 - 4⁻¹) * ‖x‖ ^ 2) * (fderiv ℝ f x) (ax k) + f x * (rexp ((κ ^ 2 / 2 - 4⁻¹) * ‖x‖ ^ 2) * ((κ ^ 2 / 2 - 4⁻¹) * (2 * x.ofLp k))) = rexp ((κ ^ 2 / 2 - 4⁻¹) * ‖x‖ ^ 2) * ((fderiv ℝ f x) (ax k) + (κ ^ 2 - 2⁻¹) * x.ofLp k * f x) -/ ring
  let L : Space ≃L[ℝ] Space := (LinearEquiv.smulOfNeZero ℝ Space κ⁻¹ (by positivity)).toContinuousLinearEquiv
  have hL : ∀ x, L x = κ⁻¹ • x := fun _ => rfl
  have sc : ∀ g : Space → ℝ, ∫ y, g (L y) ∂γ = κ ^ 3 / Zg * ∫ x, exp (-κ ^ 2 * ‖x‖ ^ 2 / 2) * g x := fun g => by
    --> g : Space → ℝ
    --> ⊢ ∫ (y : Space), g (L y) ∂γ = κ ^ 3 / Zg * ∫ (x : Space), rexp (-κ ^ 2 * ‖x‖ ^ 2 / 2) * g x
    have := Measure.integral_comp_inv_smul_of_nonneg volume (fun x : Space => dens (κ • x) * g x) hκ.le
    --> this : ∫ (x : Space), dens (κ • κ⁻¹ • x) * g (κ⁻¹ • x) = κ ^ Module.finrank ℝ Space • ∫ (x : Space), dens (κ • x) * g x
    simp only [smul_inv_smul₀ hκ.ne'] at this
    --> this : ∫ (x : Space), dens x * g (κ⁻¹ • x) = κ ^ Module.finrank ℝ Space • ∫ (x : Space), dens (κ • x) * g x
    simp only [int_γ, hL, this, smul_eq_mul, ← integral_const_mul]; congr 1; ext x
    --> x : Space
    --> ⊢ κ ^ Module.finrank ℝ Space * (dens (κ • x) * g x) = κ ^ 3 / Zg * (rexp (-κ ^ 2 * ‖x‖ ^ 2 / 2) * g x)
    simp [dens, norm_smul, mul_pow]; /-> ⊢ κ ^ 3 * (rexp (-(κ ^ 2 * ‖x‖ ^ 2) / 2) / Zg * g x) = κ ^ 3 / Zg * (rexp (-(κ ^ 2 * ‖x‖ ^ 2) / 2) * g x) -/ ring
  have P := poincare (hw.comp L)
  --> P : ∫ (x : Space), w (L x) * w (L x) ∂γ - (∫ (x : Space), w (L x) ∂γ) ^ 2 ≤ ∫ (x : Space), ∑ k, (fderiv ℝ (fun x => w (L x)) x) (ax k) ^ 2 ∂γ
  simp only [fderiv_equiv] at P
  --> P : … ≤ ∫ (x : Space), ∑ x_1, (fderiv ℝ w (L x)) (L (ax x_1)) ^ 2 ∂γ
  rw [sc fun x => w x * w x, sc w, sc fun x => ∑ k, fderiv ℝ w x (L (ax k)) ^ 2] at P
  --> P : (κ ^ 3 / Zg * ∫ (x : Space), rexp (-κ ^ 2 * ‖x‖ ^ 2 / 2) * (w x * w x)) - (κ ^ 3 / Zg * ∫ (x : Space), rexp (-κ ^ 2 * ‖x‖ ^ 2 / 2) * w x) ^ 2 ≤ κ ^ 3 / Zg * ∫ (x : Space), rexp (-κ ^ 2 * ‖x‖ ^ 2 / 2) * ∑ k, (fderiv ℝ w x) (L (ax k)) ^ 2
  have Z0 := Zg_pos
  --> Z0 : 0 < Zg
  have e1 : ∫ x, exp (-κ ^ 2 * ‖x‖ ^ 2 / 2) * w x = √Zg * ∫ x, gs x * f x := by
    rw [← integral_const_mul]; congr 1; ext x
    --> x : Space  ⊢ rexp (-κ ^ 2 * ‖x‖ ^ 2 / 2) * w x = √Zg * (gs x * f x)
    simp only [w, gs, ← mul_assoc, ← exp_add, mul_div_cancel₀ _ (sqrt_pos.2 Z0).ne']; congr 2; /-> ⊢ -κ ^ 2 * ‖x‖ ^ 2 / 2 + (κ ^ 2 / 2 - 1 / 4) * ‖x‖ ^ 2 = -‖x‖ ^ 2 / 4 -/ ring
  have e2 : ∀ x : Space, exp (-((1 - κ ^ 2) / 2 * ‖x‖ ^ 2)) *
      (∑ k, (fderiv ℝ f x (ax k) + (κ ^ 2 - 1 / 2) * x k * f x) ^ 2 - κ ^ 2 * f x ^ 2) =
      κ ^ 2 * (exp (-κ ^ 2 * ‖x‖ ^ 2 / 2) * ∑ k, fderiv ℝ w x (L (ax k)) ^ 2 - exp (-κ ^ 2 * ‖x‖ ^ 2 / 2) * (w x * w x)) := fun x => by
    --> x : Space
    --> ⊢ … = κ ^ 2 * (rexp (-κ ^ 2 * ‖x‖ ^ 2 / 2) * ∑ k, (fderiv ℝ w x) (L (ax k)) ^ 2 - rexp (-κ ^ 2 * ‖x‖ ^ 2 / 2) * (w x * w x))
    rw [show -((1 - κ ^ 2) / 2 * ‖x‖ ^ 2) = -κ ^ 2 * ‖x‖ ^ 2 / 2 + (κ ^ 2 / 2 - 1 / 4) * ‖x‖ ^ 2 + (κ ^ 2 / 2 - 1 / 4) * ‖x‖ ^ 2 by ring]
    --> ⊢ rexp (-κ ^ 2 * ‖x‖ ^ 2 / 2 + (κ ^ 2 / 2 - 1 / 4) * ‖x‖ ^ 2 + (κ ^ 2 / 2 - 1 / 4) * ‖x‖ ^ 2) * … = …
    simp only [hL, map_smul, dw, smul_eq_mul, exp_add, Fin.sum_univ_three]; simp only [w]; field_simp
  clear_value w
  simp only [e2]
  --> ⊢ 0 ≤ (∫ (x : Space), κ ^ 2 * (rexp (-κ ^ 2 * ‖x‖ ^ 2 / 2) * ∑ k, (fderiv ℝ w x) (L (ax k)) ^ 2 - rexp (-κ ^ 2 * ‖x‖ ^ 2 / 2) * (w x * w x))) + …
  rw [integral_const_mul, integral_sub (by test_int hw) (by test_int hw)]
  --> ⊢ 0 ≤ κ ^ 2 * ((∫ (a : Space), rexp (-κ ^ 2 * ‖a‖ ^ 2 / 2) * ∑ k, (fderiv ℝ w a) (L (ax k)) ^ 2) - ∫ (a : Space), rexp (-κ ^ 2 * ‖a‖ ^ 2 / 2) * (w a * w a)) + …
  rw [e1, mul_pow, mul_pow, sq_sqrt Z0.le, ← sub_nonneg] at P
  --> P : 0 ≤ (κ ^ 3 / Zg * …) - ((κ ^ 3 / Zg * ∫ (x : Space), rexp (-κ ^ 2 * ‖x‖ ^ 2 / 2) * (w x * w x)) - (κ ^ 3 / Zg) ^ 2 * (Zg * (∫ (x : Space), gs x * f x) ^ 2))
  refine (mul_nonneg (div_pos Z0 hκ).le P).trans_eq ?_
  --> ⊢ Zg / κ * ((κ ^ 3 / Zg * ∫ (x : Space), rexp (-κ ^ 2 * ‖x‖ ^ 2 / 2) * ∑ k, (fderiv ℝ w x) (L (ax k)) ^ 2) - ((κ ^ 3 / Zg * ∫ (x : Space), rexp (-κ ^ 2 * ‖x‖ ^ 2 / 2) * (w x * w x)) - (κ ^ 3 / Zg) ^ 2 * (Zg * (∫ (x : Space), gs x * f x) ^ 2))) = …
  field_simp; /-> ⊢ (∫ (x : Space), rexp (-(κ ^ 2 * ‖x‖ ^ 2 / 2)) * ∑ x_1, (fderiv ℝ w x) (L (ax x_1)) ^ 2) - ((∫ (x : Space), rexp (-(κ ^ 2 * ‖x‖ ^ 2 / 2)) * w x ^ 2) - κ ^ 3 * (∫ (x : Space), gs x * f x) ^ 2) = ((∫ (x : Space), rexp (-(κ ^ 2 * ‖x‖ ^ 2 / 2)) * ∑ x_1, (fderiv ℝ w x) (L (ax x_1)) ^ 2) - ∫ (x : Space), rexp (-(κ ^ 2 * ‖x‖ ^ 2 / 2)) * w x ^ 2) + κ ^ 3 * (∫ (x : Space), gs x * f x) ^ 2 -/ ring

lemma Test.int_div {f g : Space → ℝ} (h : Test f) (hg : Continuous g) : Integrable fun x => g x * f x / ‖x‖ := by
  have := h.cont
  --> this : Continuous f
  have c : Continuous fun x => exp (‖x‖ / 2) * g x * f x := by fun_prop
  obtain ⟨C, hC⟩ := c.bounded_above_of_compact_support h.supp.mul_left
  --> C : ℝ;  hC : ∀ (x : Space), ‖rexp (‖x‖ / 2) * g x * f x‖ ≤ C
  refine ((decay_int 1 one_le_two).bdd_mul c.aestronglyMeasurable (.of_forall hC)).congr (.of_forall fun x => ?_)
  --> x : Space
  --> ⊢ (fun x => rexp (‖x‖ / 2) * g x * f x * (rexp (-‖x‖ / 2) / ‖x‖ ^ 1)) x = (fun x => g x * f x / ‖x‖) x
  simp only [neg_div, exp_neg]; /-> ⊢ rexp (‖x‖ / 2) * g x * f x * ((rexp (‖x‖ / 2))⁻¹ / ‖x‖ ^ 1) = g x * f x / ‖x‖ -/ field_simp

/-- A radial field `y` that satisfies a Riccati inequality certifies the two-body inequality. -/
theorem meson_of_field {κ m η : ℝ} {V y y' : ℝ → ℝ} (hκ : 0 < κ) (hκ1 : κ < 1) (m0 : 0 ≤ m) (m1 : m < 1) (hV : Continuous V)
    (hy : ∀ r, 0 ≤ r → HasDerivAt y (y' r) r) (hy' : Continuous fun x : Space => y' ‖x‖)
    (H : ∀ r M, 0 < r → M = m * exp (-((1 - κ ^ 2) / 2 * r ^ 2)) →
      0 ≤ y' r + (2 * y r - η) / r - y r ^ 2 + V r + κ ^ 2 * M - M * (y r - (κ ^ 2 - 1 / 2) * r) ^ 2 / (1 - M)) :
    Meson (fun r => V r - η / r) (m * κ ^ 5) := by
  intro f hf
  --> f : Space → ℝ;  hf : Test f
  --> ⊢ 0 ≤ (∫ (x : Space), ∑ k, (fderiv ℝ f x) (ax k) ^ 2 + (fun r => V r - η / r) ‖x‖ * f x ^ 2) + m * κ ^ 5 * (∫ (x : Space), gs x * f x) ^ 2
  have := hf.cont; have := hf.dcont
  --> this✝ : Continuous f;  this : Continuous (fderiv ℝ f)
  have cy : Continuous fun x : Space => y ‖x‖ :=
    continuous_iff_continuousAt.2 fun x => (hy _ (norm_nonneg x)).continuousAt.comp continuous_norm.continuousAt
  have nb : ∀ k {g : Space → ℝ}, Integrable g → Integrable fun x : Space => x k / ‖x‖ * g x := fun k g hg =>
    hg.bdd_mul (c := 1) (Measurable.aestronglyMeasurable (by fun_prop)) (.of_forall fun x => by
      --> k : Fin 3;  g : Space → ℝ;  hg : Integrable g volume;  x : Space  ⊢ ‖x.ofLp k / ‖x‖‖ ≤ 1
      rw [norm_div, norm_norm]; /-> ⊢ ‖x.ofLp k‖ / ‖x‖ ≤ 1 -/ exact div_le_one_of_le₀ (PiLp.norm_apply_le x k) (norm_nonneg _))
  let D := fun (k : Fin 3) (x : Space) => y ‖x‖ * f x * f x / ‖x‖ +
    x k / ‖x‖ * (x k / ‖x‖ * (y' ‖x‖ * f x ^ 2 - y ‖x‖ * f x * f x / ‖x‖) + 2 * y ‖x‖ * f x * fderiv ℝ f x (ax k))
  have i1 : Integrable fun x => y ‖x‖ * f x * f x / ‖x‖ := hf.int_div (cy.mul hf.cont)
  have i2 : ∀ {g : Space → ℝ}, Continuous g → Integrable fun x => g x * f x ^ 2 := fun hg => by test_int hf
  have i3 : ∀ k {g : Space → ℝ}, Continuous g → Integrable fun x => 2 * g x * f x * fderiv ℝ f x (ax k) := fun k g hg => by test_int hf
  have iD : ∀ k, Integrable (D k) := fun k =>
    i1.add (nb k ((nb k ((i2 hy').sub i1)).add (i3 k cy)))
  have nz : ∀ k, ∀ᵐ x : Space, x k ≠ 0 := fun k => ae_ne_zero volume (EuclideanSpace.proj k) (ax k) (by simp [ax])
  have zD : ∀ k, ∫ x, D k x = 0 := fun k => by
    --> k : Fin 3  ⊢ ∫ (x : Space), D k x = 0
    refine integral_deriv_zero (g := fun x => x k / ‖x‖ * (y ‖x‖ * f x ^ 2)) (ax k) ((nz (k + 1)).mono fun x hx t => ?_)
      (nb k (i2 cy)) (iD k)
    --> x : Space;  hx : x.ofLp (k + 1) ≠ 0;  t : ℝ
    --> ⊢ HasDerivAt (fun t => (x + t • ax k).ofLp k / ‖x + t • ax k‖ * (y ‖x + t • ax k‖ * f (x + t • ax k) ^ 2)) (D k (x + t • ax k)) t
    have h0 : x + t • ax k ≠ 0 := fun h => hx (by simpa [ax_next] using congrArg (fun z : Space => z (k + 1)) h)
    have h1 := norm_ne_zero_iff.2 h0
    --> h1 : ‖x + t • ax k‖ ≠ 0
    have dn := norm_deriv (line_deriv x (ax k) t) h0
    --> dn : HasDerivAt (fun t => ‖x + t • ax k‖) (inner ℝ (x + t • ax k) (ax k) / ‖x + t • ax k‖) t
    have dk : HasDerivAt (fun t : ℝ => (x + t • ax k) k) 1 t := by simpa [ax] using (hasDerivAt_id' t).const_add (x k)
    refine ((dk.fun_div dn h1).fun_mul (((hy _ (norm_nonneg (x + t • ax k))).comp t dn).fun_mul ((along (hf.diff _)).fun_pow 2))).congr_deriv ?_
    --> ⊢ (1 * ‖x + t • ax k‖ - (x + t • ax k).ofLp k * (inner ℝ (x + t • ax k) (ax k) / ‖x + t • ax k‖)) / ‖x + t • ax k‖ ^ 2 * ((y ∘ fun t => ‖x + t • ax k‖) t * f (x + t • ax k) ^ 2) + … * (y' ‖x + t • ax k‖ * (inner ℝ (x + t • ax k) (ax k) / ‖x + t • ax k‖) * f (x + t • ax k) ^ 2 + (y ∘ fun t => ‖x + t • ax k‖) t * (↑2 * f (x + t • ax k) ^ (2 - 1) * (fderiv ℝ f (x + t • ax k)) (ax k))) = D k (x + t • ax k)
    simp only [D, inner_ax, Function.comp]
    generalize x + t • ax k = z at h1
    --> z : Space;  h1 : ‖z‖ ≠ 0
    --> ⊢ (1 * ‖z‖ - z.ofLp k * (z.ofLp k / ‖z‖)) / ‖z‖ ^ 2 * (y ‖z‖ * f z ^ 2) + z.ofLp k / ‖z‖ * (y' ‖z‖ * (z.ofLp k / ‖z‖) * f z ^ 2 + y ‖z‖ * (↑2 * f z ^ (2 - 1) * (fderiv ℝ f z) (ax k))) = y ‖z‖ * f z * f z / ‖z‖ + z.ofLp k / ‖z‖ * (z.ofLp k / ‖z‖ * (y' ‖z‖ * f z ^ 2 - y ‖z‖ * f z * f z / ‖z‖) + 2 * y ‖z‖ * f z * (fderiv ℝ f z) (ax k))
    field_simp; /-> ⊢ (‖z‖ ^ 2 - z.ofLp k ^ 2) * y ‖z‖ * f z ^ 2 + ‖z‖ * z.ofLp k * (z.ofLp k * f z ^ 2 * y' ‖z‖ + ‖z‖ * y ‖z‖ * ↑2 * f z ^ (2 - 1) * (fderiv ℝ f z) (ax k)) = f z * (‖z‖ ^ 2 * y ‖z‖ * f z + z.ofLp k * (z.ofLp k * f z * (‖z‖ * y' ‖z‖ - y ‖z‖) + ‖z‖ ^ 2 * y ‖z‖ * (fderiv ℝ f z) (ax k) * 2)) -/ ring
  have iT : Integrable fun x => ∑ k, fderiv ℝ f x (ax k) ^ 2 + (V ‖x‖ - η / ‖x‖) * f x ^ 2 :=
    (Integrable.sub (f := fun x => ∑ k, fderiv ℝ f x (ax k) ^ 2 + V ‖x‖ * f x ^ 2) (by test_int hf)
      (hf.int_div (g := fun x => η * f x) (by fun_prop))).congr (.of_forall fun x => by simp only [Pi.sub_apply]; /-> x : Space  ⊢ ∑ k, (fderiv ℝ f x) (ax k) ^ 2 + V ‖x‖ * f x ^ 2 - η * f x * f x / ‖x‖ = ∑ k, (fderiv ℝ f x) (ax k) ^ 2 + (V ‖x‖ - η / ‖x‖) * f x ^ 2 -/ ring)
  have iS := integrable_finsetSum Finset.univ fun k _ => iD k
  --> iS : Integrable (fun a => ∑ i, D i a) volume
  have main := integral_mono_ae (f := fun x => m * (exp (-((1 - κ ^ 2) / 2 * ‖x‖ ^ 2)) *
      (∑ k, (fderiv ℝ f x (ax k) + (κ ^ 2 - 1 / 2) * x k * f x) ^ 2 - κ ^ 2 * f x ^ 2))) (by test_int hf) (iT.add iS)
    ((nz 0).mono fun x hx => by
      --> x : Space;  hx : x.ofLp 0 ≠ 0
      --> ⊢ (fun x => m * (rexp (-((1 - κ ^ 2) / 2 * ‖x‖ ^ 2)) * (∑ k, ((fderiv ℝ f x) (ax k) + (κ ^ 2 - 1 / 2) * x.ofLp k * f x) ^ 2 - κ ^ 2 * f x ^ 2))) x ≤ ((fun x => ∑ k, (fderiv ℝ f x) (ax k) ^ 2 + (V ‖x‖ - η / ‖x‖) * f x ^ 2) + fun a => ∑ i, D i a) x
      have r0 : 0 < ‖x‖ := norm_pos_iff.2 fun h => hx (by simp [h])
      have h := H _ _ r0 rfl
      --> h : 0 ≤ y' ‖x‖ + (2 * y ‖x‖ - η) / ‖x‖ - y ‖x‖ ^ 2 + V ‖x‖ + κ ^ 2 * (m * rexp (-((1 - κ ^ 2) / 2 * ‖x‖ ^ 2))) - m * rexp (-((1 - κ ^ 2) / 2 * ‖x‖ ^ 2)) * (y ‖x‖ - (κ ^ 2 - 1 / 2) * ‖x‖) ^ 2 / (1 - m * rexp (-((1 - κ ^ 2) / 2 * ‖x‖ ^ 2)))
      have M1 : 0 < 1 - m * exp (-((1 - κ ^ 2) / 2 * ‖x‖ ^ 2)) := by
        have : exp (-((1 - κ ^ 2) / 2 * ‖x‖ ^ 2)) ≤ 1 := exp_le_one_iff.2 (neg_nonpos.2 (mul_nonneg (by nlinarith) (sq_nonneg _)))
        nlinarith
      obtain ⟨n, hn⟩ : ∃ n : Fin 3 → ℝ, ∀ k, x k = n k * ‖x‖ := ⟨fun k => x k / ‖x‖, fun k => by field_simp⟩
      have u : ∑ k, n k ^ 2 = 1 := mul_right_cancel₀ (pow_pos r0 2).ne' (by
        --> ⊢ (∑ k, n k ^ 2) * ‖x‖ ^ 2 = 1 * ‖x‖ ^ 2
        simp only [Finset.sum_mul, ← mul_pow, ← hn]; /-> ⊢ ∑ x_1, x.ofLp x_1 ^ 2 = 1 * ‖x‖ ^ 2 -/ rw [normsq, one_mul])
      simp only [Pi.add_apply, D, ← mul_assoc m, hn]
      --> ⊢ m * rexp (-((1 - κ ^ 2) / 2 * ‖x‖ ^ 2)) * (∑ x_1, ((fderiv ℝ f x) (ax x_1) + (κ ^ 2 - 1 / 2) * (n x_1 * ‖x‖) * f x) ^ 2 - κ ^ 2 * f x ^ 2) ≤ … + ∑ x_1, (y ‖x‖ * f x * f x / ‖x‖ + n x_1 * ‖x‖ / ‖x‖ * (n x_1 * ‖x‖ / ‖x‖ * (y' ‖x‖ * f x ^ 2 - y ‖x‖ * f x * f x / ‖x‖) + 2 * y ‖x‖ * f x * (fderiv ℝ f x) (ax x_1)))
      generalize m * exp _ = M at h M1
      --> M : ℝ;  h : 0 ≤ … + κ ^ 2 * M - M * (y ‖x‖ - (κ ^ 2 - 1 / 2) * ‖x‖) ^ 2 / (1 - M);  M1 : 0 < 1 - M
      --> ⊢ M * (∑ x_1, ((fderiv ℝ f x) (ax x_1) + (κ ^ 2 - 1 / 2) * (n x_1 * ‖x‖) * f x) ^ 2 - κ ^ 2 * f x ^ 2) ≤ ∑ k, (fderiv ℝ f x) (ax k) ^ 2 + (V ‖x‖ - η / ‖x‖) * f x ^ 2 + ∑ x_1, (y ‖x‖ * f x * f x / ‖x‖ + n x_1 * ‖x‖ / ‖x‖ * (n x_1 * ‖x‖ / ‖x‖ * (y' ‖x‖ * f x ^ 2 - y ‖x‖ * f x * f x / ‖x‖) + 2 * y ‖x‖ * f x * (fderiv ℝ f x) (ax x_1)))
      rw [← sub_nonneg]
      --> ⊢ 0 ≤ … - M * (∑ x_1, ((fderiv ℝ f x) (ax x_1) + (κ ^ 2 - 1 / 2) * (n x_1 * ‖x‖) * f x) ^ 2 - κ ^ 2 * f x ^ 2)
      have s : 0 ≤ (∑ k, ((1 - M) * fderiv ℝ f x (ax k) + n k * f x * (y ‖x‖ - M * (κ ^ 2 - 1 / 2) * ‖x‖)) ^ 2) / (1 - M) +
          (∑ k, n k ^ 2 - 1) * f x ^ 2 * (y' ‖x‖ - y ‖x‖ / ‖x‖ - y ‖x‖ ^ 2 - M * (y ‖x‖ - (κ ^ 2 - 1 / 2) * ‖x‖) ^ 2 / (1 - M)) := by
        rw [u, sub_self, zero_mul, zero_mul]; /-> ⊢ 0 ≤ (∑ k, ((1 - M) * (fderiv ℝ f x) (ax k) + n k * f x * (y ‖x‖ - M * (κ ^ 2 - 1 / 2) * ‖x‖)) ^ 2) / (1 - M) + 0 -/ positivity
      refine (add_nonneg s (mul_nonneg h (sq_nonneg (f x)))).trans_eq ?_
      --> ⊢ (∑ k, ((1 - M) * (fderiv ℝ f x) (ax k) + n k * f x * (y ‖x‖ - M * (κ ^ 2 - 1 / 2) * ‖x‖)) ^ 2) / (1 - M) + (∑ k, n k ^ 2 - 1) * f x ^ 2 * (y' ‖x‖ - y ‖x‖ / ‖x‖ - y ‖x‖ ^ 2 - M * (y ‖x‖ - (κ ^ 2 - 1 / 2) * ‖x‖) ^ 2 / (1 - M)) + (y' ‖x‖ + (2 * y ‖x‖ - η) / ‖x‖ - y ‖x‖ ^ 2 + V ‖x‖ + κ ^ 2 * M - M * (y ‖x‖ - (κ ^ 2 - 1 / 2) * ‖x‖) ^ 2 / (1 - M)) * f x ^ 2 = …
      simp only [Fin.sum_univ_three]; field_simp; ring)
  --> main : ∫ (x : Space), m * (rexp (-((1 - κ ^ 2) / 2 * ‖x‖ ^ 2)) * (∑ k, ((fderiv ℝ f x) (ax k) + (κ ^ 2 - 1 / 2) * x.ofLp k * f x) ^ 2 - κ ^ 2 * f x ^ 2)) ≤ ∫ (x : Space), ((fun x => ∑ k, (fderiv ℝ f x) (ax k) ^ 2 + (V ‖x‖ - η / ‖x‖) * f x ^ 2) + fun a => ∑ i, D i a) x
  rw [integral_add' iT iS, integral_finsetSum _ fun k _ => iD k, integral_const_mul] at main
  --> main : m * ∫ (a : Space), rexp (-((1 - κ ^ 2) / 2 * ‖a‖ ^ 2)) * (∑ k, ((fderiv ℝ f a) (ax k) + (κ ^ 2 - 1 / 2) * a.ofLp k * f a) ^ 2 - κ ^ 2 * f a ^ 2) ≤ (∫ (a : Space), ∑ k, (fderiv ℝ f a) (ax k) ^ 2 + (V ‖a‖ - η / ‖a‖) * f a ^ 2) + ∑ i, ∫ (a : Space), D i a ∂volume
  simp only [zD, Finset.sum_const_zero] at main
  --> main : m * ∫ (a : Space), rexp (-((1 - κ ^ 2) / 2 * ‖a‖ ^ 2)) * (∑ x, ((fderiv ℝ f a) (ax x) + (κ ^ 2 - 1 / 2) * a.ofLp x * f a) ^ 2 - κ ^ 2 * f a ^ 2) ≤ … + 0
  linarith [mul_nonneg m0 (poincare_scaled hκ hf)]

end HP
end

/-! # Functions of the two internal vectors -/
noncomputable section
namespace HP
open Real Set Filter Topology

/-- The vector between the two particles other than `i`. -/
def side (i : Fin 3) : Pair →L[ℝ] Space := ![.fst ℝ _ _, .snd ℝ _ _, .fst ℝ _ _ - .snd ℝ _ _] i
def rr (i : Fin 3) (q : Pair) : ℝ := ‖side i q‖
def per (q : Pair) : ℝ := ∑ i, rr i q
def coul (q : Pair) : ℝ := ∑ i, (rr i q)⁻¹
def pot (p : ℝ) (q : Pair) : ℝ := ∑ i, rr i q ^ p
def wt (q : Pair) : ℝ := coul q + exp (per q / 8)
/-- No two particles coincide. -/
def Apart (q : Pair) : Prop := ∀ i, 0 < rr i q
/-- The displacement when particle `j` moves along axis `k`, up to sign. -/
def mv (j k : Fin 3) : Pair := ![(0, ax k), (ax k, 0), (ax k, ax k)] j
def kin (w : Fin 3 → ℝ) (f g : Pair → ℝ) (q : Pair) : ℝ :=
  ∑ j, ∑ k, w j * (fderiv ℝ f q (mv j k) * fderiv ℝ g q (mv j k))
def en (w : Fin 3 → ℝ) (W f g : Pair → ℝ) : ℝ := ∫ q, (kin w f g q + W q * f q * g q)

lemma rr_nn (i q) : 0 ≤ rr i q := norm_nonneg _
lemma rr_le (i q) : rr i q ≤ per q := Finset.single_le_sum (fun i _ => rr_nn i q) (Finset.mem_univ i)
lemma per_nn (q) : 0 ≤ per q := (rr_nn 0 q).trans (rr_le 0 q)
lemma Apart.per {q} (h : Apart q) : 0 < per q := (h 0).trans_le (rr_le 0 q)
lemma inv_le_coul (i q) : (rr i q)⁻¹ ≤ coul q :=
  Finset.single_le_sum (fun i _ => inv_nonneg.2 (rr_nn i q)) (Finset.mem_univ i)
lemma coul_nn (q) : 0 ≤ coul q := (inv_nonneg.2 (rr_nn 0 q)).trans (inv_le_coul 0 q)
lemma one_le_wt (q) : 1 ≤ wt q := by unfold wt; /-> ⊢ 1 ≤ coul q + rexp (per q / 8) -/ linarith [coul_nn q, per_nn q, add_one_le_exp (per q / 8)]
lemma wt_pos (q) : 0 < wt q := one_pos.trans_le (one_le_wt q)
@[fun_prop] lemma rr_cont (i) : Continuous (rr i) := (side i).continuous.norm
@[fun_prop] lemma per_cont : Continuous per := by unfold per; /-> ⊢ Continuous fun q => ∑ i, rr i q -/ fun_prop
@[fun_prop] lemma wt_meas : Measurable wt := by unfold wt coul; /-> ⊢ Measurable fun q => ∑ i, (rr i q)⁻¹ + rexp (per q / 8) -/ fun_prop

lemma ae_line (j k) : ∀ᵐ q : Pair, ∀ t : ℝ, Apart (q + t • mv j k) := by
  have : ∀ᵐ q : Pair, ∀ i, side i q (k + 1) ≠ 0 := ae_all_iff.2 fun i =>
    ae_ne_zero volume ((EuclideanSpace.proj (k + 1)).comp (side i)) (ax (k + 1), -ax (k + 1)) (by fin_cases i <;> simp [side, ax])
  refine this.mono fun q h t i => norm_pos_iff.2 fun e => h i ?_
  --> q : Pair;  h : ∀ (i : Fin 3), ((side i) q).ofLp (k + 1) ≠ 0;  t : ℝ;  i : Fin 3
  --> e : (side i) (q + t • mv j k) = 0  ⊢ ((side i) q).ofLp (k + 1) = 0
  have z : side i (mv j k) (k + 1) = 0 := by fin_cases i <;> fin_cases j <;> simp [side, mv, ax_next]
  simpa [z] using congrArg (fun z : Space => z (k + 1)) e

lemma ae_apart : ∀ᵐ q : Pair, Apart q := (ae_line 0 0).mono fun q h => by simpa using h 0

/-- Measurable and bounded by a multiple of `wt ^ n`. -/
def Ord (n : ℕ) (F : Pair → ℝ) : Prop := Measurable F ∧ ∃ C, ∀ q, |F q| ≤ C * wt q ^ n

section
variable {n m : ℕ} {F G f g : Pair → ℝ}
lemma Ord.const (c : ℝ) : Ord n fun _ => c :=
  ⟨measurable_const, |c|, fun q => le_mul_of_one_le_right (abs_nonneg _) (one_le_pow₀ (one_le_wt q))⟩
lemma Ord.mul (hf : Ord n F) (hg : Ord m G) : Ord (n + m) fun q => F q * G q := by
  obtain ⟨h, C, hC⟩ := hf; obtain ⟨h', D, hD⟩ := hg
  --> h : Measurable F;  C : ℝ;  hC : ∀ (q : Pair), |F q| ≤ C * wt q ^ n;  h' : Measurable G;  D : ℝ
  --> hD : ∀ (q : Pair), |G q| ≤ D * wt q ^ m
  exact ⟨h.mul h', C * D, fun x => by
    --> x : Pair  ⊢ |(fun q => F q * G q) x| ≤ C * D * wt x ^ (n + m)
    rw [abs_mul]; /-> ⊢ |F x| * |G x| ≤ C * D * wt x ^ (n + m) -/ exact (mul_le_mul (hC x) (hD x) (abs_nonneg _) ((abs_nonneg _).trans (hC x))).trans_eq (by ring)⟩
lemma Ord.add (hf : Ord n F) (hg : Ord n G) : Ord n fun q => F q + G q := by
  obtain ⟨h, C, hC⟩ := hf; obtain ⟨h', D, hD⟩ := hg
  --> h : Measurable F;  C : ℝ;  hC : ∀ (q : Pair), |F q| ≤ C * wt q ^ n;  h' : Measurable G;  D : ℝ
  --> hD : ∀ (q : Pair), |G q| ≤ D * wt q ^ n
  exact ⟨h.add h', C + D, fun x => (abs_add_le _ _).trans (by linarith [hC x, hD x])⟩
lemma Ord.smul (c : ℝ) (hf : Ord n F) : Ord n fun q => c * F q := by simpa using (Ord.const (n := 0) c).mul hf
lemma Ord.sub (hf : Ord n F) (hg : Ord n G) : Ord n fun q => F q - G q := by
  simpa [sub_eq_add_neg] using hf.add (hg.smul (-1))
lemma Ord.sum {F : Fin 3 → Pair → ℝ} (h : ∀ i, Ord n (F i)) : Ord n fun q => ∑ i, F i q := by
  simpa [Fin.sum_univ_three] using ((h 0).add (h 1)).add (h 2)

lemma ord_inv (i) : Ord 1 fun q => (rr i q)⁻¹ := ⟨by fun_prop, 1, fun q => by
  --> ⊢ |(fun q => (rr i q)⁻¹) q| ≤ 1 * wt q ^ 1
  rw [abs_of_nonneg (inv_nonneg.2 (rr_nn i q)), wt]; /-> ⊢ (rr i q)⁻¹ ≤ 1 * (coul q + rexp (per q / 8)) ^ 1 -/ linarith [inv_le_coul i q, exp_pos (per q / 8)]⟩
lemma ord_coul : Ord 1 coul := Ord.sum ord_inv
lemma ord_per : Ord 1 fun q => (per q)⁻¹ := ⟨by fun_prop, 1, fun q => by
  --> ⊢ |(fun q => (per q)⁻¹) q| ≤ 1 * wt q ^ 1
  rw [abs_of_nonneg (inv_nonneg.2 (per_nn q))]
  --> ⊢ (per q)⁻¹ ≤ 1 * wt q ^ 1
  by_cases h : per q = 0
  --> h : per q = 0
  · simpa [h] using (wt_pos q).le
  --> h : ¬per q = 0
  obtain ⟨i, -, hi⟩ := Finset.exists_ne_zero_of_sum_ne_zero h
  --> i : Fin 3;  hi : rr i q ≠ 0
  rw [wt]; /-> ⊢ (per q)⁻¹ ≤ 1 * (coul q + rexp (per q / 8)) ^ 1 -/ linarith [inv_le_coul i q, exp_pos (per q / 8), inv_anti₀ ((rr_nn i q).lt_of_ne' hi) (rr_le i q)]⟩

lemma rpow_le_exp {d : ℝ} (hd : 0 ≤ d) : ∃ C, 0 < C ∧ ∀ s, 0 ≤ s → s ^ d ≤ C * exp (s / 8) := by
  refine ⟨(8 * (d + 1)) ^ d, by positivity, fun s hs => ?_⟩
  --> s : ℝ;  hs : 0 ≤ s  ⊢ s ^ d ≤ (8 * (d + 1)) ^ d * rexp (s / 8)
  have : s ≤ 8 * (d + 1) * exp (s / (8 * (d + 1))) := by
    rw [← div_le_iff₀' (by positivity)]; /-> ⊢ s / (8 * (d + 1)) ≤ rexp (s / (8 * (d + 1))) -/ linarith [add_one_le_exp (s / (8 * (d + 1)))]
  refine (rpow_le_rpow hs this hd).trans ?_
  --> ⊢ (8 * (d + 1) * rexp (s / (8 * (d + 1)))) ^ d ≤ (8 * (d + 1)) ^ d * rexp (s / 8)
  rw [mul_rpow (by positivity) (exp_pos _).le, ← exp_mul]; gcongr
  --> ⊢ s / (8 * (d + 1)) * d ≤ s / 8
  field_simp; /-> ⊢ s * d ≤ s * (d + 1) -/ nlinarith

lemma ord_pot {p : ℝ} (hp : 0 ≤ p) : Ord 1 (pot p) := Ord.sum fun i => by
  --> ⊢ Ord 1 fun q => rr i q ^ p
  obtain ⟨C, C0, h⟩ := rpow_le_exp hp
  --> C : ℝ;  C0 : 0 < C;  h : ∀ (s : ℝ), 0 ≤ s → s ^ p ≤ C * rexp (s / 8)
  refine ⟨by fun_prop, C, fun q => ?_⟩
  --> q : Pair  ⊢ |(fun q => rr i q ^ p) q| ≤ C * wt q ^ 1
  rw [abs_of_nonneg (rpow_nonneg (rr_nn i q) _), wt]
  --> ⊢ rr i q ^ p ≤ C * (coul q + rexp (per q / 8)) ^ 1
  nlinarith [h _ (per_nn q), rpow_le_rpow (rr_nn i q) (rr_le i q) hp, coul_nn q]

lemma Ord.l2 (h : Ord 1 F) (hf : MemLp (fun q => wt q * f q) 2) : MemLp (fun q => F q * f q) 2 := by
  obtain ⟨h, C, hC⟩ := h
  --> h : Measurable F;  C : ℝ;  hC : ∀ (q : Pair), |F q| ≤ C * wt q ^ 1
  have m : AEStronglyMeasurable f volume :=
    (wt_meas.inv.aestronglyMeasurable.mul hf.1).congr (.of_forall fun q => by simp [(wt_pos q).ne'])
  refine hf.of_le_mul (c := C) (h.aestronglyMeasurable.mul m) (.of_forall fun q => ?_)
  --> q : Pair  ⊢ ‖F q * f q‖ ≤ C * ‖wt q * f q‖
  simp only [norm_mul, ← mul_assoc, norm_of_nonneg (wt_pos q).le]; gcongr; /-> ⊢ ‖F q‖ ≤ C * wt q -/ simpa using hC q

lemma int_mul (hf : MemLp f 2) (hg : MemLp g 2) : Integrable fun q => f q * g q := hf.integrable_mul hg

lemma Ord.int (h : Ord 2 F) (hf : MemLp (fun q => wt q * f q) 2) (hg : MemLp (fun q => wt q * g q) 2) :
    Integrable fun q => f q * (F q * g q) := by
  have : Ord 1 fun q => F q / wt q := ⟨h.1.div wt_meas, h.2.imp fun C hC q => by
    --> C : ℝ;  hC : ∀ (q : Pair), |F q| ≤ C * wt q ^ 2;  q : Pair
    --> ⊢ |(fun q => F q / wt q) q| ≤ C * wt q ^ 1
    rw [abs_div, abs_of_pos (wt_pos q), div_le_iff₀ (wt_pos q)]; /-> ⊢ |F q| ≤ C * wt q ^ 1 * wt q -/ linarith [hC q]⟩
  exact (int_mul hf (this.l2 hg)).congr (.of_forall fun q => by have := wt_pos q; simp only; /-> q : Pair;  this : 0 < wt q  ⊢ wt q * f q * (F q / wt q * g q) = f q * (F q * g q) -/ field_simp)

lemma l2_of_decay (hm : Measurable f) (C : ℝ) (h : ∀ q, |f q| ≤ C * exp (-(3 * per q / 8))) :
    MemLp (fun q => wt q * f q) 2 := by
  have a : ∀ (i : Fin 3) (n : ℕ), n ≤ 1 → MemLp (fun q => exp (-per q / 4) / rr i q ^ n) 2 := fun i n hn => by
    --> i : Fin 3;  n : ℕ;  hn : n ≤ 1  ⊢ MemLp (fun q => rexp (-per q / 4) / rr i q ^ n) 2 volume
    obtain ⟨L, hL⟩ : ∃ L : Pair ≃L[ℝ] Pair, ∀ q, ‖(L q).1‖ = rr i q ∧ ‖(L q).1‖ + ‖(L q).2‖ ≤ per q := by
      fin_cases i
      --> ⊢ ∃ L, ∀ (q : Pair), ‖(L q).1‖ = rr ((fun i => i) ⟨0, ⋯⟩) q ∧ ‖(L q).1‖ + ‖(L q).2‖ ≤ per q
      · exact ⟨lin 1 0 0 1 (by simp), fun q => by simp [lin_apply, per, rr, side, Fin.sum_univ_three]⟩
      --> ⊢ ∃ L, ∀ (q : Pair), ‖(L q).1‖ = rr ((fun i => i) ⟨1, ⋯⟩) q ∧ ‖(L q).1‖ + ‖(L q).2‖ ≤ per q
      · exact ⟨lin 0 1 1 0 (by simp), fun q => by simp [lin_apply, per, rr, side, Fin.sum_univ_three, add_comm ‖q.2‖]⟩
      --> ⊢ ∃ L, ∀ (q : Pair), ‖(L q).1‖ = rr ((fun i => i) ⟨2, ⋯⟩) q ∧ ‖(L q).1‖ + ‖(L q).2‖ ≤ per q
      · exact ⟨lin 1 (-1) 0 1 (by simp), fun q => by
          --> q : Pair
          --> ⊢ ‖((lin 1 (-1) 0 1 ⋯) q).1‖ = rr ((fun i => i) ⟨2, ⋯⟩) q ∧ ‖((lin 1 (-1) 0 1 ⋯) q).1‖ + ‖((lin 1 (-1) 0 1 ⋯) q).2‖ ≤ per q
          simp [lin_apply, per, rr, side, Fin.sum_univ_three, sub_eq_add_neg]; /-> ⊢ ‖q.1 + -q.2‖ + ‖q.2‖ ≤ ‖q.1‖ + ‖q.2‖ + ‖q.1 + -q.2‖ -/ linarith [norm_nonneg q.1]⟩
    obtain ⟨c, -, hc⟩ := change_var volume volume L
    --> c : ℝ
    --> hc : ∀ (g : Pair → ℝ), ∫ (x : Pair), g (L x) = c * ∫ (x : Pair), g x ∧ (Integrable g volume → Integrable (fun x => g (L x)) volume)
    refine (memLp_two_iff_integrable_sq (Measurable.aestronglyMeasurable (by fun_prop))).2
      (((hc _).2 ((decay_int (n * 2) (by omega)).mul_prod (decay_int 0 (by omega)))).mono'
        (Measurable.aestronglyMeasurable (by fun_prop)) (.of_forall fun q => ?_))
    --> q : Pair
    --> ⊢ ‖(rexp (-per q / 4) / rr i q ^ n) ^ 2‖ ≤ rexp (-‖(L q).1‖ / 2) / ‖(L q).1‖ ^ (n * 2) * (rexp (-‖(L q).2‖ / 2) / ‖(L q).2‖ ^ 0)
    rw [norm_of_nonneg (sq_nonneg _), ← (hL q).1, div_pow, pow_zero, div_one, div_mul_eq_mul_div, pow_mul, sq (exp _), ← exp_add, ← exp_add]
    --> ⊢ rexp (-per q / 4 + -per q / 4) / (‖(L q).1‖ ^ n) ^ 2 ≤ rexp (-‖(L q).1‖ / 2 + -‖(L q).2‖ / 2) / (‖(L q).1‖ ^ n) ^ 2
    gcongr 2; /-> ⊢ -per q / 4 + -per q / 4 ≤ -‖(L q).1‖ / 2 + -‖(L q).2‖ / 2 -/ linarith [(hL q).2]
  refine ((a 0 0 zero_le_one).add (memLp_finsetSum Finset.univ fun i _ => a i 1 le_rfl)).of_le_mul (c := C)
    (wt_meas.mul hm).aestronglyMeasurable (.of_forall fun q => ?_)
  --> q : Pair
  --> ⊢ ‖wt q * f q‖ ≤ C * ‖((fun q => rexp (-per q / 4) / rr 0 q ^ 0) + fun a => ∑ i, rexp (-per a / 4) / rr i a ^ 1) q‖
  have C0 : 0 ≤ C := nonneg_of_mul_nonneg_left ((abs_nonneg _).trans (h q)) (exp_pos _)
  have := coul_nn q
  --> this : 0 ≤ coul q
  have b : wt q ≤ (1 + coul q) * exp (per q / 8) := by unfold wt; /-> ⊢ coul q + rexp (per q / 8) ≤ (1 + coul q) * rexp (per q / 8) -/ nlinarith [per_nn q, add_one_le_exp (per q / 8)]
  rw [norm_mul, norm_of_nonneg (wt_pos q).le]
  --> ⊢ wt q * ‖f q‖ ≤ …
  refine (mul_le_mul b (h q) (abs_nonneg _) (by positivity)).trans (le_of_eq_of_le ?_ (mul_le_mul_of_nonneg_left (le_abs_self _) C0))
  --> ⊢ (1 + coul q) * rexp (per q / 8) * (C * rexp (-(3 * per q / 8))) = C * …
  simp only [Pi.add_apply, show -per q / 4 = per q / 8 + -(3 * per q / 8) by ring, exp_add, coul, Fin.sum_univ_three]; /-> ⊢ (1 + ((rr 0 q)⁻¹ + (rr 1 q)⁻¹ + (rr 2 q)⁻¹)) * rexp (per q / 8) * (C * rexp (-(3 * per q / 8))) = C * (rexp (per q / 8) * rexp (-(3 * per q / 8)) / rr 0 q ^ 0 + (rexp (per q / 8) * rexp (-(3 * per q / 8)) / rr 0 q ^ 1 + rexp (per q / 8) * rexp (-(3 * per q / 8)) / rr 1 q ^ 1 + rexp (per q / 8) * rexp (-(3 * per q / 8)) / rr 2 q ^ 1)) -/ ring

/-- The functions to which the inequalities extend from test functions. -/
structure Nice (f : Pair → ℝ) : Prop where
  smooth : ∀ q, Apart q → ContDiffAt ℝ (⊤ : ℕ∞) f q
  l2 : MemLp (fun q => wt q * f q) 2
  grad : ∀ v, MemLp (fun q => fderiv ℝ f q v) 2

lemma Nice.diff (h : Nice f) {q} (hq : Apart q) : DifferentiableAt ℝ f q := (h.smooth q hq).differentiableAt (by simp)
lemma Nice.mem (h : Nice f) : MemLp f 2 := by simpa using (Ord.const 1).l2 h.l2

lemma Test.nice (h : Test f) : Nice f := by
  have := h.cont; have := h.dcont
  --> this✝ : Continuous f;  this : Continuous (fderiv ℝ f)
  have c : Continuous fun q => exp (3 * per q / 8) * f q := by fun_prop
  obtain ⟨C, hC⟩ := c.bounded_above_of_compact_support h.supp.mul_left
  --> C : ℝ;  hC : ∀ (x : Pair), ‖rexp (3 * per x / 8) * f x‖ ≤ C
  refine ⟨fun _ _ => h.smooth.contDiffAt, l2_of_decay h.cont.measurable C fun q => ?_, fun v =>
    Continuous.memLp_of_hasCompactSupport (by fun_prop) (h.supp.fderiv_apply ℝ v)⟩
  --> q : Pair  ⊢ |f q| ≤ C * rexp (-(3 * per q / 8))
  rw [exp_neg, ← div_eq_mul_inv, le_div_iff₀' (exp_pos _)]; /-> ⊢ rexp (3 * per q / 8) * |f q| ≤ C -/ simpa using hC q

lemma Nice.dcomb (hf : Nice f) (hg : Nice g) (t : ℝ) {q} (hq : Apart q) (v) :
    fderiv ℝ (fun q => f q + t * g q) q v = fderiv ℝ f q v + t * fderiv ℝ g q v := by
  rw [((hf.diff hq).hasFDerivAt.fun_add ((hg.diff hq).hasFDerivAt.const_mul t)).fderiv]; /-> ⊢ (fderiv ℝ f q + t • fderiv ℝ g q) v = (fderiv ℝ f q) v + t * (fderiv ℝ g q) v -/ rfl

lemma Nice.comb (hf : Nice f) (hg : Nice g) (t : ℝ) : Nice fun q => f q + t * g q :=
  ⟨fun q h => (hf.smooth q h).add (contDiffAt_const.mul (hg.smooth q h)),
    (hf.l2.add (hg.l2.const_mul t)).ae_eq (.of_forall fun q => by simp only [Pi.add_apply]; /-> ⊢ wt q * f q + t * (wt q * g q) = wt q * (f q + t * g q) -/ ring),
    fun v => ((hf.grad v).add ((hg.grad v).const_mul t)).ae_eq (ae_apart.mono fun q h => (hf.dcomb hg t h v).symm)⟩

lemma Nice.ikin (hf : Nice f) (hg : Nice g) (w) : Integrable (kin w f g) :=
  integrable_finsetSum _ fun _ _ => integrable_finsetSum _ fun _ _ => (int_mul (hf.grad _) (hg.grad _)).const_mul _
lemma Nice.ipot (hf : Nice f) (hg : Nice g) (h : Ord 1 F) : Integrable fun q => F q * f q * g q := int_mul (h.l2 hf.l2) hg.mem
lemma Nice.ien (hf : Nice f) (hg : Nice g) (w) (h : Ord 1 F) : Integrable fun q => kin w f g q + F q * f q * g q :=
  (hf.ikin hg w).add (hf.ipot hg h)
end

end HP
end

/-! # The optimized Hall–Post inequality, with a rank-one term that turns it into a bound on the second level -/
noncomputable section
namespace HP
open Real Set Filter Topology

lemma pair_bound {W : ℝ → ℝ} {β : ℝ} (H : Meson W β) (d : Dir) {f u I : Pair → ℝ} (hf : Test f) (hu : Test u)
    (e : ∀ q, f q = gs q.1 * gs q.2 * u q) (hI : Integrable I)
    (h : ∀ q, I q = ∑ k, fderiv ℝ f q (d.J (0, ax k)) ^ 2 + W ‖(d.J q).2‖ * f q ^ 2) :
    0 ≤ (∫ q, I q) + β * ∫ z, avg (fun q => u (d.J q)) z ^ 2 ∂γ := by
  obtain ⟨c, -, hc⟩ := change_var volume volume d.J
  --> c : ℝ
  --> hc : ∀ (g : Pair → ℝ), ∫ (x : Pair), g (d.J x) = c * ∫ (x : Pair), g x ∧ (Integrable g volume → Integrable (fun x => g (d.J x)) volume)
  have i1 : Integrable (fun q => I (d.J q)) (volume.prod volume) := (hc I).2 hI
  obtain ⟨L, -, hL⟩ := (hu.comp d.J).bl
  --> L : ℝ;  hL : BL L fun x => u (d.J x)
  have b := (avg_bl hL.bc (L := L) fun x x' y => by simpa using hL.1 (x, y) (x', y)).bc
  --> b : BC (avg fun x => u (d.J x))
  obtain ⟨cb, C, hC⟩ := b.mul b
  --> cb : Continuous fun x => avg (fun x => u (d.J x)) x * avg (fun x => u (d.J x)) x;  C : ℝ
  --> hC : ∀ (x : Space), |(fun x => avg (fun x => u (d.J x)) x * avg (fun x => u (d.J x)) x) x| ≤ C
  have i0 : Integrable dens := Integrable.of_integral_ne_zero (by have := int_γ fun _ => 1; simp at this; /-> this : 1 = ∫ (x : Space), dens x  ⊢ ∫ (a : Space), dens a ≠ 0 -/ simp [← this])
  have i2 := (i0.mul_bdd cb.aestronglyMeasurable (.of_forall hC)).const_mul β
  --> i2 : Integrable (fun x => β * (dens x * (avg (fun x => u (d.J x)) x * avg (fun x => u (d.J x)) x))) volume
  simp only [← sq] at i2
  --> i2 : Integrable (fun x => β * (dens x * avg (fun x => u (d.J x)) x ^ 2)) volume
  rw [← d.vol, int_γ, ← integral_const_mul, Measure.volume_eq_prod, integral_prod _ i1, ← integral_add i1.integral_prod_left i2]
  --> ⊢ 0 ≤ ∫ (a : Space), (∫ (y : Space), I (d.J (a, y))) + β * (dens a * avg (fun x => u (d.J x)) a ^ 2)
  refine integral_nonneg fun z => (H _ ((hf.comp d.J).slice z)).trans_eq ?_
  --> z : Space
  --> ⊢ (∫ (x : Space), ∑ k, (fderiv ℝ (fun y => f (d.J (z, y))) x) (ax k) ^ 2 + W ‖x‖ * f (d.J (z, x)) ^ 2) + β * (∫ (x : Space), gs x * f (d.J (z, x))) ^ 2 = (∫ (y : Space), I (d.J (z, y))) + β * (dens z * avg (fun x => u (d.J x)) z ^ 2)
  congr 2
  --> ⊢ (fun x => …) = fun y => I (d.J (z, y))
  · ext y; /-> y : Space  ⊢ ∑ k, (fderiv ℝ (fun y => f (d.J (z, y))) y) (ax k) ^ 2 + W ‖y‖ * f (d.J (z, y)) ^ 2 = I (d.J (z, y)) -/ simp only [h, Dir.JJ, (hf.comp d.J).fderiv_slice, fderiv_equiv]
  --> ⊢ (∫ (x : Space), gs x * f (d.J (z, x))) ^ 2 = dens z * avg (fun x => u (d.J x)) z ^ 2
  · rw [← gs_sq, ← mul_pow, avg, int_γ, ← integral_const_mul]; congr 2; ext y
    --> y : Space  ⊢ gs y * f (d.J (z, y)) = gs z * (dens y * u (d.J (z, y)))
    have : gs (d.J (z, y)).1 * gs (d.J (z, y)).2 = gs z * gs y := by
      simp only [gs, div_mul_div_comm, ← exp_add]; congr 2; /-> ⊢ -‖(d.J (z, y)).1‖ ^ 2 / 4 + -‖(d.J (z, y)).2‖ ^ 2 / 4 = -‖z‖ ^ 2 / 4 + -‖y‖ ^ 2 / 4 -/ linarith [d.norms (z, y)]
    rw [e, this, ← gs_sq]; /-> ⊢ gs y * (gs z * gs y * u (d.J (z, y))) = gs z * (gs y ^ 2 * u (d.J (z, y))) -/ ring

/-- `T + W` is nonnegative, apart from a term of rank one that vanishes with `β`. -/
def Gap (w : Fin 3 → ℝ) (W : Pair → ℝ) (β : ℝ) : Prop :=
  ∃ (χ : Pair → ℝ) (C : ℝ), MemLp χ 2 ∧ ∀ f, Test f → 0 ≤ en w W f f + β * C * (∫ q, χ q * f q) ^ 2

theorem hall_post {lam p e η β Λ g η0 E : ℝ} (hp : 0 ≤ p) (β0 : 0 ≤ β) (H : Meson (fun r => lam * r ^ p - e - η / r) β)
    (L : Pair ≃L[ℝ] Pair) (d : Fin 3 → Dir) (w a σ : Fin 3 → ℝ) (hΛ : 0 < Λ)
    (ha : ∀ i, 0 ≤ a i ∧ 0 < σ i ∧ a i * lam ≤ g * σ i ^ p ∧ η0 ≤ a i * η * σ i)
    (hX : ∀ i q, side i (L q) = σ i • ((d i).J q).2)
    (hK : ∀ (D : Pair →L[ℝ] ℝ) k, ∑ i, a i * D (L ((d i).J (0, ax k))) ^ 2 ≤ ∑ j, w j * (D (mv j k) * D (mv j k)))
    (hP : ∀ x : Fin 3 → ℝ, ∑ i, ∑ j, a i * a j * (|(d i).c * (d j).c + (d i).s * (d j).s| * x i * x j) ≤ Λ * ∑ i, a i * x i ^ 2)
    (hE : E ≤ e * ∑ i, a i - β * Λ) : Gap w (fun q => g * pot p q - E - η0 * coul q) β := by
  obtain ⟨c, c0, hc⟩ := change_var volume volume L
  --> c : ℝ;  c0 : 0 < c
  --> hc : ∀ (g : Pair → ℝ), ∫ (x : Pair), g (L x) = c * ∫ (x : Pair), g x ∧ (Integrable g volume → Integrable (fun x => g (L x)) volume)
  obtain ⟨c', -, hc'⟩ := change_var volume volume L.symm
  --> c' : ℝ
  --> hc' : ∀ (g : Pair → ℝ), ∫ (x : Pair), g (L.symm x) = c' * ∫ (x : Pair), g x ∧ (Integrable g volume → Integrable (fun x => g (L.symm x)) volume)
  have := gs_smooth.continuous
  --> this : Continuous gs
  refine ⟨fun q => gs (L.symm q).1 * gs (L.symm q).2, c * ∑ i, a i, ?_, fun f hf => ?_⟩
  --> ⊢ MemLp (fun q => gs (L.symm q).1 * gs (L.symm q).2) 2 volume
  · refine (memLp_two_iff_integrable_sq (Continuous.aestronglyMeasurable (by fun_prop))).2
      ((hc' fun q => (gs q.1 * gs q.2) ^ 2).2 (Integrable.of_integral_ne_zero ?_))
    --> ⊢ ∫ (a : Pair), (gs a.1 * gs a.2) ^ 2 ≠ 0
    have := int_γγ fun _ => 1
    --> this : ∫ (q : Space × Space), 1 ∂γ.prod γ = ∫ (q : Pair), dens q.1 * dens q.2 * 1
    simp at this; /-> this : 1 = ∫ (q : Pair), dens q.1 * dens q.2 -/ simp [mul_pow, gs_sq, ← this]
  --> f : Pair → ℝ;  hf : Test f
  --> ⊢ 0 ≤ en w … f f + β * (c * ∑ i, a i) * (∫ (q : Pair), (fun q => gs (L.symm q).1 * gs (L.symm q).2) q * f q) ^ 2
  let u := fun q : Pair => (gs q.1 * gs q.2)⁻¹ * f (L q)
  have ne := fun q : Pair => (mul_pos (gs_pos q.1) (gs_pos q.2)).ne'
  --> ne : ∀ (q : Pair), gs q.1 * gs q.2 ≠ 0
  have hu : Test u := (hf.comp L).mul (((gs_smooth.comp contDiff_fst).mul (gs_smooth.comp contDiff_snd)).inv ne)
  have eu : ∀ q, f (L q) = gs q.1 * gs q.2 * u q := fun q => (mul_inv_cancel_left₀ (ne q) _).symm
  clear_value u
  obtain ⟨K, -, hu'⟩ := hu.bl
  --> K : ℝ;  hu' : BL K u
  have P := three_proj d a (fun i => (ha i).1) hΛ hP hu'
  --> P : ∑ i, a i * ∫ (z : Space), avg (fun q => u ((d i).J q)) z ^ 2 ∂γ ≤ Λ * ∫ (q : Space × Space), u q * u q ∂γ.prod γ + (∑ i, a i) * (∫ (q : Space × Space), u q ∂γ.prod γ) ^ 2
  have e1 : ∫ q, u q * u q ∂γ.prod γ = c * ∫ q, f q ^ 2 := by
    rw [← (hc _).1, int_γγ]; congr 1; ext q; simp only [eu, ← gs_sq]; /-> q : Pair  ⊢ gs q.1 ^ 2 * gs q.2 ^ 2 * (u q * u q) = (gs q.1 * gs q.2 * u q) ^ 2 -/ ring
  have e2 : ∫ q, u q ∂γ.prod γ = c * ∫ q, gs (L.symm q).1 * gs (L.symm q).2 * f q := by
    rw [← (hc _).1, int_γγ]; congr 1; ext q; simp only [eu, ← gs_sq, L.symm_apply_apply]; /-> q : Pair  ⊢ gs q.1 ^ 2 * gs q.2 ^ 2 * u q = gs q.1 * gs q.2 * (gs q.1 * gs q.2 * u q) -/ ring
  rw [e1, e2] at P
  --> P : … ≤ Λ * (c * ∫ (q : Pair), f q ^ 2) + (∑ i, a i) * (c * ∫ (q : Pair), gs (L.symm q).1 * gs (L.symm q).2 * f q) ^ 2
  let I := fun i q => (∑ k, fderiv ℝ f q (L ((d i).J (0, ax k))) ^ 2 + (lam / σ i ^ p * rr i q ^ p - e) * f q ^ 2)
    - η * σ i * (rr i q)⁻¹ * f q * f q
  have iI : ∀ i, Integrable (I i) := fun i => by
    --> i : Fin 3  ⊢ Integrable (I i) volume
    have : Continuous fun q => rr i q ^ p := (rr_cont i).rpow_const fun _ => .inr hp
    exact Integrable.sub (by test_int hf) (hf.nice.ipot hf.nice ((ord_inv i).smul _))
  have B := fun i => pair_bound H (d i) (hf.comp L) hu eu ((hc _).2 (iI i)) fun q => by
    --> i : Fin 3;  q : Pair
    --> ⊢ I i (L q) = ∑ k, (fderiv ℝ (fun x => f (L x)) q) ((d i).J (0, ax k)) ^ 2 + (lam * ‖((d i).J q).2‖ ^ p - e - η / ‖((d i).J q).2‖) * f (L q) ^ 2
    have s := (ha i).2.1
    --> s : 0 < σ i
    simp only [I, fderiv_equiv, rr, hX, norm_smul, norm_of_nonneg s.le, mul_rpow s.le (norm_nonneg _)]
    --> ⊢ ∑ k, (fderiv ℝ f (L q)) (L ((d i).J (0, ax k))) ^ 2 + (lam / σ i ^ p * (σ i ^ p * ‖((d i).J q).2‖ ^ p) - e) * f (L q) ^ 2 - η * σ i * (σ i * ‖((d i).J q).2‖)⁻¹ * f (L q) * f (L q) = ∑ x, (fderiv ℝ f (L q)) (L ((d i).J (0, ax x))) ^ 2 + …
    field_simp; /-> ⊢ … + (lam * ‖((d i).J q).2‖ ^ p - e) * f (L q) ^ 2 - f (L q) ^ 2 * η / ‖((d i).J q).2‖ = ∑ x, (fderiv ℝ f (L q)) (L ((d i).J (0, ax x))) ^ 2 + f (L q) ^ 2 * … -/ ring
  --> B : ∀ (i : Fin 3), 0 ≤ (∫ (q : Pair), I i (L q)) + β * ∫ (z : Space), avg (fun q => u ((d i).J q)) z ^ 2 ∂γ
  simp only [(hc (I _)).1] at B
  --> B : ∀ (i : Fin 3), 0 ≤ (c * ∫ (x : Pair), I i x) + β * ∫ (z : Space), avg (fun q => u ((d i).J q)) z ^ 2 ∂γ
  have i2 : Integrable fun q => f q ^ 2 := by test_int hf
  have i3 := hf.nice.ien hf.nice w ((((ord_pot hp).smul g).sub (.const E)).sub (ord_coul.smul η0))
  --> i3 : Integrable (fun q => kin w f f q + (g * pot p q - E - η0 * coul q) * f q * f q) volume
  have M := integral_mono (integrable_finsetSum Finset.univ fun i _ => (iI i).const_mul (a i)) (i3.sub (i2.const_mul (β * Λ))) fun q => by
    --> q : Pair
    --> ⊢ ∑ i, a i * I i q ≤ ((fun q => kin w f f q + (g * pot p q - E - η0 * coul q) * f q * f q) - fun x => β * Λ * f x ^ 2) q
    have k := Finset.sum_le_sum fun k (_ : k ∈ Finset.univ) => hK (fderiv ℝ f q) k
    --> k : ∑ i, ∑ i_1, a i_1 * (fderiv ℝ f q) (L ((d i_1).J (0, ax i))) ^ 2 ≤ ∑ i, ∑ j, w j * ((fderiv ℝ f q) (mv j i) * (fderiv ℝ f q) (mv j i))
    have v : ∀ i, a i * lam / σ i ^ p * rr i q ^ p * f q ^ 2 + η0 * (rr i q)⁻¹ * f q ^ 2 ≤
        g * rr i q ^ p * f q ^ 2 + a i * η * σ i * (rr i q)⁻¹ * f q ^ 2 := fun i => by
      --> i : Fin 3
      --> ⊢ a i * lam / σ i ^ p * rr i q ^ p * f q ^ 2 + η0 * (rr i q)⁻¹ * f q ^ 2 ≤ g * rr i q ^ p * f q ^ 2 + a i * η * σ i * (rr i q)⁻¹ * f q ^ 2
      have := rr_nn i q
      --> this : 0 ≤ rr i q
      gcongr
      --> ⊢ a i * lam / σ i ^ p ≤ g
      exacts [(div_le_iff₀ (rpow_pos_of_pos (ha i).2.1 p)).2 (ha i).2.2.1, (ha i).2.2.2]
    have z := mul_le_mul_of_nonneg_right hE (sq_nonneg (f q))
    --> z : E * f q ^ 2 ≤ (e * ∑ i, a i - β * Λ) * f q ^ 2
    simp only [I, kin, pot, coul, Pi.sub_apply, Fin.sum_univ_three] at k z ⊢
    --> z : E * f q ^ 2 ≤ (e * (a 0 + a 1 + a 2) - β * Λ) * f q ^ 2  ⊢ (long)
    linear_combination k + z + v 0 + v 1 + v 2
  --> M : ∫ (x : Pair), ∑ i, a i * I i x ∂volume ≤ ∫ (x : Pair), ((fun q => kin w f f q + (g * pot p q - E - η0 * coul q) * f q * f q) - fun x => β * Λ * f x ^ 2) x ∂volume
  rw [integral_finsetSum _ fun i _ => (iI i).const_mul (a i), integral_sub' i3 (i2.const_mul _)] at M
  --> M : ∑ i, ∫ (a_1 : Pair), a i * I i a_1 ∂volume ≤ (∫ (a : Pair), kin w f f a + (g * pot p a - E - η0 * coul a) * f a * f a) - ∫ (a : Pair), β * Λ * f a ^ 2
  simp only [integral_const_mul] at M
  --> M : ∑ x, a x * ∫ (a : Pair), I x a ∂volume ≤ … - β * Λ * ∫ (a : Pair), f a ^ 2
  refine nonneg_of_mul_nonneg_right ?_ c0
  --> ⊢ 0 ≤ c * (en w (fun q => g * pot p q - E - η0 * coul q) f f + β * (c * ∑ i, a i) * (∫ (q : Pair), (fun q => gs (L.symm q).1 * gs (L.symm q).2) q * f q) ^ 2)
  have B' := fun i => mul_nonneg (ha i).1 (B i)
  --> B' : ∀ (i : Fin 3), 0 ≤ a i * ((c * ∫ (x : Pair), I i x) + β * ∫ (z : Space), avg (fun q => u ((d i).J q)) z ^ 2 ∂γ)
  have M' := mul_le_mul_of_nonneg_left M c0.le
  --> M' : c * ∑ x, a x * ∫ (a : Pair), I x a ∂volume ≤ c * ((∫ (a : Pair), kin w f f a + (g * pot p a - E - η0 * coul a) * f a * f a) - β * Λ * ∫ (a : Pair), f a ^ 2)
  have P' := mul_le_mul_of_nonneg_left P β0
  --> P' : β * ∑ i, a i * ∫ (z : Space), avg (fun q => u ((d i).J q)) z ^ 2 ∂γ ≤ β * (Λ * (c * ∫ (q : Pair), f q ^ 2) + (∑ i, a i) * (c * ∫ (q : Pair), gs (L.symm q).1 * gs (L.symm q).2 * f q) ^ 2)
  simp only [en, Fin.sum_univ_three] at M' P' ⊢
  --> M' : c * (a 0 * ∫ (a : Pair), I 0 a ∂volume + a 1 * ∫ (a : Pair), I 1 a ∂volume + a 2 * ∫ (a : Pair), I 2 a ∂volume) ≤ …
  --> P' : β * (a 0 * ∫ (z : Space), avg (fun q => u ((d 0).J q)) z ^ 2 ∂γ + a 1 * ∫ (z : Space), avg (fun q => u ((d 1).J q)) z ^ 2 ∂γ + a 2 * ∫ (z : Space), avg (fun q => u ((d 2).J q)) z ^ 2 ∂γ) ≤ β * (Λ * (c * ∫ (q : Pair), f q ^ 2) + (a 0 + a 1 + a 2) * …)
  --> ⊢ 0 ≤ c * ((∫ (q : Pair), kin w f f q + (g * pot p q - E - η0 * coul q) * f q * f q) + β * (c * (a 0 + a 1 + a 2)) * (∫ (q : Pair), gs (L.symm q).1 * gs (L.symm q).2 * f q) ^ 2)
  linear_combination B' 0 + B' 1 + B' 2 + M' + P'

end HP
end

/-! # Removing the centre of mass -/
noncomputable section
namespace HP
open Real Set Filter Topology

lemma wide_bump {ε : ℝ} (hε : 0 < ε) : ∃ b : Space → ℝ, Test b ∧ ∫ x, ∑ k, fderiv ℝ b x (ax k) ^ 2 < ε * ∫ x, b x ^ 2 := by
  obtain ⟨b, hb, b0⟩ : ∃ b : Space → ℝ, Test b ∧ b 0 = 1 :=
    let b : ContDiffBump (0 : Space) := ⟨1, 2, one_pos, one_lt_two⟩
    ⟨b, ⟨b.contDiff, b.hasCompactSupport⟩, b.one_of_mem_closedBall (by simp [b])⟩
  have p : 0 < ∫ x, b x ^ 2 := integral_pos_of_integrable_nonneg_nonzero (x := 0) (hb.cont.pow 2) (by test_int hb) (fun x => sq_nonneg _) (by simp [b0])
  have c : ContinuousAt (fun t : ℝ => t ^ 2 * ∫ x, ∑ k, fderiv ℝ b x (ax k) ^ 2) 0 := by fun_prop
  obtain ⟨t, t0, ht⟩ := (c.eventually (gt_mem_nhds (a := ε * ∫ x, b x ^ 2) (by simpa using mul_pos hε p))).exists_gt
  --> t : ℝ;  t0 : 0 < t
  --> ht : t ^ 2 * ∫ (x : Space), ∑ k, (fderiv ℝ b x) (ax k) ^ 2 < ε * ∫ (x : Space), b x ^ 2
  let L : Space ≃L[ℝ] Space := (LinearEquiv.smulOfNeZero ℝ Space t t0.ne').toContinuousLinearEquiv
  obtain ⟨c, c0, hc⟩ := change_var volume volume L
  --> c : ℝ;  c0 : 0 < c
  --> hc : ∀ (g : Space → ℝ), ∫ (x : Space), g (L x) = c * ∫ (x : Space), g x ∧ (Integrable g volume → Integrable (fun x => g (L x)) volume)
  refine ⟨_, hb.comp L, ?_⟩
  --> ⊢ ∫ (x : Space), ∑ k, (fderiv ℝ (fun x => b (L x)) x) (ax k) ^ 2 < ε * ∫ (x : Space), b (L x) ^ 2
  simp only [fderiv_equiv, show ∀ k, L (ax k) = t • ax k from fun _ => rfl, map_smul, smul_eq_mul, mul_pow, ← Finset.mul_sum]
  --> ⊢ ∫ (x : Space), t ^ 2 * ∑ i, (fderiv ℝ b (L x)) (ax i) ^ 2 < ε * ∫ (x : Space), b (L x) ^ 2
  rw [(hc fun x => b x ^ 2).1, (hc fun x => t ^ 2 * ∑ k, fderiv ℝ b x (ax k) ^ 2).1, integral_const_mul]
  --> ⊢ c * (t ^ 2 * ∫ (a : Space), ∑ k, (fderiv ℝ b a) (ax k) ^ 2) < ε * (c * ∫ (x : Space), b x ^ 2)
  nlinarith

theorem centre {m0 m1 m2 s p g E : ℝ} (h0 : 0 < m0) (h1 : 0 < m1) (h2 : 0 < m2) (hs : 0 < s) (hp : 0 ≤ p) :
    EnergyAtLeast 3 ![m0, m1, m2] (pairSum fun r => g * r ^ p) E ↔
    ∀ f, Test f → 0 ≤ en ![s ^ 2 / (2 * m0), s ^ 2 / (2 * m1), s ^ 2 / (2 * m2)] (fun q => g / s ^ p * pot p q - E) f f := by
  set w : Fin 3 → ℝ := ![s ^ 2 / (2 * m0), s ^ 2 / (2 * m1), s ^ 2 / (2 * m2)]
  --> ⊢ … ↔ ∀ (f : Pair → ℝ), Test f → 0 ≤ en w (fun q => g / s ^ p * pot p q - E) f f
  let M := m0 + m1 + m2
  have M0 : 0 < M := by positivity
  let K : (Fin 3 → Space) ≃L[ℝ] Space × Pair := LinearEquiv.toContinuousLinearEquiv
    { toFun := fun x => ((m0 / M) • x 0 + (m1 / M) • x 1 + (m2 / M) • x 2, s • (x 1 - x 2), s • (x 0 - x 2))
      invFun := fun z i => z.1 - (m1 / M / s) • z.2.1 - (m0 / M / s) • z.2.2 + s⁻¹ • ![z.2.2, z.2.1, 0] i
      map_add' := fun x y => by refine Prod.ext ?_ (Prod.ext ?_ ?_) <;> simp <;> module
      map_smul' := fun x y => by refine Prod.ext ?_ (Prod.ext ?_ ?_) <;> simp <;> module
      left_inv := fun x => by
        --> x : Fin 3 → Space
        --> ⊢ (fun z i => z.1 - (m1 / M / s) • z.2.1 - (m0 / M / s) • z.2.2 + s⁻¹ • ![z.2.2, z.2.1, 0] i) ((fun x => ((m0 / M) • x 0 + (m1 / M) • x 1 + (m2 / M) • x 2, s • (x 1 - x 2), s • (x 0 - x 2))) x) = x
        funext i; /-> i : Fin 3  ⊢ (fun z i => z.1 - (m1 / M / s) • z.2.1 - (m0 / M / s) • z.2.2 + s⁻¹ • ![z.2.2, z.2.1, 0] i) ((fun x => ((m0 / M) • x 0 + (m1 / M) • x 1 + (m2 / M) • x 2, s • (x 1 - x 2), s • (x 0 - x 2))) x) i = x i -/ fin_cases i <;> simp [M] <;> match_scalars <;> field_simp <;> ring
      right_inv := fun z => by
        --> z : Space × Pair
        --> ⊢ (fun x => ((m0 / M) • x 0 + (m1 / M) • x 1 + (m2 / M) • x 2, s • (x 1 - x 2), s • (x 0 - x 2))) ((fun z i => z.1 - (m1 / M / s) • z.2.1 - (m0 / M / s) • z.2.2 + s⁻¹ • ![z.2.2, z.2.1, 0] i) z) = z
        refine Prod.ext ?_ (Prod.ext ?_ ?_) <;> simp [M] <;> match_scalars <;> field_simp <;> ring }
  have hK : ∀ x, K x = ((m0 / M) • x 0 + (m1 / M) • x 1 + (m2 / M) • x 2, s • (x 1 - x 2), s • (x 0 - x 2)) := fun _ => rfl
  clear_value K
  have := Measure.prod.instIsAddHaarMeasure (volume : Measure Space) (volume : Measure Pair)
  --> this : (volume.prod volume).IsAddHaarMeasure
  obtain ⟨c, c0, hc⟩ := change_var ((volume : Measure Space).prod (volume : Measure Pair)) volume K
  --> c : ℝ;  c0 : 0 < c
  --> hc : ∀ (g : Space × Pair → ℝ), ∫ (x : Fin 3 → Space), g (K x) = c * ∫ (x : Space × Pair), g x ∂volume.prod volume ∧ (Integrable g (volume.prod volume) → Integrable (fun x => g (K x)) volume)
  have : Continuous (pot p) := continuous_finsetSum _ fun i _ => (rr_cont i).rpow_const fun _ => .inr hp
  let A := fun (F : Space × Pair → ℝ) z => ∑ k, fderiv ℝ F z (ax k, 0) ^ 2
  let B := fun (F : Space × Pair → ℝ) z =>
    ∑ j, ∑ k, w j * (fderiv ℝ F z (0, mv j k) * fderiv ℝ F z (0, mv j k)) + (g / s ^ p * pot p z.2 - E) * F z * F z
  have iB : ∀ F, Test F → Integrable (B F) (volume.prod volume) := fun F hF => by simp only [B]; /-> F : Space × Pair → ℝ;  hF : Test F  ⊢ Integrable (fun z => ∑ j, ∑ k, w j * ((fderiv ℝ F z) (0, mv j k) * (fderiv ℝ F z) (0, mv j k)) + (g / s ^ p * pot p z.2 - E) * F z * F z) (volume.prod volume) -/ test_int hF
  have key : ∀ F, Test F → (E * ∫ x, F (K x) ^ 2 ≤
      ∫ x, (kinetic ![m0, m1, m2] (fun x => F (K x)) x + pairSum (fun r => g * r ^ p) x * F (K x) ^ 2) ↔
      0 ≤ (∫ z, A F z ∂volume.prod volume) / (2 * M) + ∫ z, B F z ∂volume.prod volume) := fun F hF => by
    --> F : Space × Pair → ℝ;  hF : Test F
    --> ⊢ E * ∫ (x : Fin 3 → Space), F (K x) ^ 2 ≤ ∫ (x : Fin (Nat.succ 0).succ.succ → Space), kinetic ![m0, m1, m2] (fun x => F (K x)) x + pairSum (fun r => g * r ^ p) x * F (K x) ^ 2 ↔ 0 ≤ (∫ (z : Space × Pair), A F z ∂volume.prod volume) / (2 * M) + ∫ (z : Space × Pair), B F z ∂volume.prod volume
    have iA : Integrable (fun z => A F z / (2 * M)) (volume.prod volume) := by simp only [A]; /-> ⊢ Integrable (fun z => (∑ k, (fderiv ℝ F z) (ax k, 0) ^ 2) / (2 * M)) (volume.prod volume) -/ test_int hF
    have e : ∀ x, kinetic ![m0, m1, m2] (fun x => F (K x)) x + pairSum (fun r => g * r ^ p) x * F (K x) ^ 2 =
        A F (K x) / (2 * M) + B F (K x) + E * F (K x) ^ 2 := fun x => by
      --> x : Fin (Nat.succ 0).succ.succ → Space  ⊢ … = A F (K x) / (2 * M) + B F (K x) + E * F (K x) ^ 2
      have d : ∀ i k, K (Pi.single i (EuclideanSpace.single k 1)) =
          (![m0, m1, m2] i / M) • (ax k, 0) + (![s, s, -s] i) • (0, mv i k) := fun i k => by
        --> i k : Fin 3
        --> ⊢ K (Pi.single i (EuclideanSpace.single k 1)) = (![m0, m1, m2] i / M) • (ax k, 0) + ![s, s, -s] i • (0, mv i k)
        fin_cases i <;> simp [hK, mv, ax]
      have v : pairSum (fun r => g * r ^ p) x = g / s ^ p * pot p (K x).2 := by
        simp [pairSum, Fin.sum_univ_three, show Finset.Iio (0 : Fin 3) = ∅ by decide, show Finset.Iio (1 : Fin 3) = {0} by decide,
          show Finset.Iio (2 : Fin 3) = {0, 1} by decide, pot, rr, side, hK, ← smul_sub, norm_smul, abs_of_pos hs, mul_rpow hs.le, norm_sub_rev (x 2)]
        --> ⊢ g * ‖x 1 - x 0‖ ^ p + (g * ‖x 0 - x 2‖ ^ p + g * ‖x 1 - x 2‖ ^ p) = g / s ^ p * (s ^ p * ‖x 1 - x 2‖ ^ p + s ^ p * ‖x 0 - x 2‖ ^ p + s ^ p * ‖x 1 - x 0‖ ^ p)
        field_simp; /-> ⊢ g * (‖x 1 - x 0‖ ^ p + (‖x 0 - x 2‖ ^ p + ‖x 1 - x 2‖ ^ p)) = g * (‖x 1 - x 2‖ ^ p + ‖x 0 - x 2‖ ^ p + ‖x 1 - x 0‖ ^ p) -/ ring
      have u : ∀ k, ((0 : Space), mv 2 k) = (0, mv 0 k) + (0, mv 1 k) := fun k => by simp [mv]
      simp only [u, v, kinetic, fderiv_equiv, d, map_add, map_smul, A, B, Fin.sum_univ_three, smul_eq_mul, w, Matrix.cons_val, M]
      field_simp; ring
    simp only [e]
    --> ⊢ … ≤ ∫ (x : Fin (Nat.succ 0).succ.succ → Space), A F (K x) / (2 * M) + B F (K x) + E * F (K x) ^ 2 ↔ …
    rw [(hc fun z => A F z / (2 * M) + B F z + E * F z ^ 2).1, (hc fun z => F z ^ 2).1,
      integral_add (by exact iA.add (iB F hF)) (by test_int hF), integral_add iA (iB F hF), integral_const_mul, integral_div]
    --> ⊢ E * (c * ∫ (x : Space × Pair), F x ^ 2 ∂volume.prod volume) ≤ c * ((∫ (a : Space × Pair), A F a ∂volume.prod volume) / (2 * M) + ∫ (a : Space × Pair), B F a ∂volume.prod volume + E * ∫ (a : Space × Pair), F a ^ 2 ∂volume.prod volume) ↔ …
    constructor <;> intro h <;> nlinarith
  constructor
  --> ⊢ EnergyAtLeast 3 ![m0, m1, m2] (pairSum fun r => g * r ^ p) E → ∀ (f : Pair → ℝ), Test f → 0 ≤ en w (fun q => g / s ^ p * pot p q - E) f f
  · intro H f hf
    --> H : EnergyAtLeast 3 ![m0, m1, m2] (pairSum fun r => g * r ^ p) E;  f : Pair → ℝ;  hf : Test f
    by_contra! neg
    --> neg : en w (fun q => g / s ^ p * pot p q - E) f f < 0  ⊢ False
    have n0 : 0 ≤ ∫ q, f q ^ 2 := by positivity
    obtain ⟨ε, ε0, hε⟩ := exists_pos_mul_lt (neg_pos.2 neg) ((∫ q, f q ^ 2) / (2 * M))
    --> ε : ℝ;  ε0 : 0 < ε
    --> hε : (∫ (q : Pair), f q ^ 2) / (2 * M) * ε < -en w (fun q => g / s ^ p * pot p q - E) f f
    obtain ⟨b, hb, lt⟩ := wide_bump ε0
    --> b : Space → ℝ;  hb : Test b
    --> lt : ∫ (x : Space), ∑ k, (fderiv ℝ b x) (ax k) ^ 2 < ε * ∫ (x : Space), b x ^ 2
    have hF : Test fun z : Space × Pair => b z.1 * f z.2 := ⟨(hb.smooth.comp contDiff_fst).mul (hf.smooth.comp contDiff_snd),
      HasCompactSupport.intro (hb.supp.prod hf.supp) fun z hz => by
        --> z : Space × Pair;  hz : z ∉ tsupport b ×ˢ tsupport f  ⊢ b z.1 * f z.2 = 0
        rcases not_and_or.1 hz with h | h <;> simp [image_eq_zero_of_notMem_tsupport h]⟩
    have k := (key _ hF).1 (H _ (hF.comp K).1 (hF.comp K).2)
    --> k : 0 ≤ (∫ (z : Space × Pair), A (fun z => b z.1 * f z.2) z ∂volume.prod volume) / (2 * M) + ∫ (z : Space × Pair), B (fun z => b z.1 * f z.2) z ∂volume.prod volume
    have d : ∀ z v, fderiv ℝ (fun z : Space × Pair => b z.1 * f z.2) z v = b z.1 * fderiv ℝ f z.2 v.2 + f z.2 * fderiv ℝ b z.1 v.1 := fun z v =>
      congrArg (· v) (((hb.diff _).hasFDerivAt.comp z hasFDerivAt_fst).fun_mul ((hf.diff _).hasFDerivAt.comp z hasFDerivAt_snd)).fderiv
    have e1 : ∫ z, A (fun z => b z.1 * f z.2) z ∂volume.prod volume = (∫ x, ∑ k, fderiv ℝ b x (ax k) ^ 2) * ∫ q, f q ^ 2 := by
      rw [← integral_prod_mul]; congr 1; ext z; simp only [A, d, map_zero, Fin.sum_univ_three]; /-> z : Space × Pair  ⊢ (b z.1 * 0 + f z.2 * (fderiv ℝ b z.1) (ax 0)) ^ 2 + (b z.1 * 0 + f z.2 * (fderiv ℝ b z.1) (ax 1)) ^ 2 + (b z.1 * 0 + f z.2 * (fderiv ℝ b z.1) (ax 2)) ^ 2 = ((fderiv ℝ b z.1) (ax 0) ^ 2 + (fderiv ℝ b z.1) (ax 1) ^ 2 + (fderiv ℝ b z.1) (ax 2) ^ 2) * f z.2 ^ 2 -/ ring
    have e2 : ∫ z, B (fun z => b z.1 * f z.2) z ∂volume.prod volume = (∫ x, b x ^ 2) * en w (fun q => g / s ^ p * pot p q - E) f f := by
      rw [en, ← integral_prod_mul]; congr 1; ext z; simp only [B, kin, d, map_zero, Fin.sum_univ_three]; /-> z : Space × Pair  ⊢ (long) -/ ring
    rw [e1, e2, mul_div_assoc] at k
    --> k : 0 ≤ (∫ (x : Space), ∑ k, (fderiv ℝ b x) (ax k) ^ 2) * ((∫ (q : Pair), f q ^ 2) / (2 * M)) + (∫ (x : Space), b x ^ 2) * en w (fun q => g / s ^ p * pot p q - E) f f
    have b0 : 0 < ∫ x, b x ^ 2 := pos_of_mul_pos_right (lt_of_le_of_lt (by positivity) lt) ε0.le
    linarith [mul_le_mul_of_nonneg_right lt.le (by positivity : 0 ≤ (∫ q, f q ^ 2) / (2 * M)), mul_lt_mul_of_pos_left hε b0]
  --> ⊢ (∀ (f : Pair → ℝ), …) → EnergyAtLeast 3 ![m0, m1, m2] (pairSum fun r => g * r ^ p) E
  · intro H ψ a b
    --> H : ∀ (f : Pair → ℝ), Test f → 0 ≤ en w (fun q => g / s ^ p * pot p q - E) f f
    --> ψ : (Fin 3 → Space) → ℝ;  a : ContDiff ℝ (↑⊤) ψ;  b : HasCompactSupport ψ
    --> ⊢ E * ∫ (x : Fin 3 → Space), ψ x ^ 2 ≤ ∫ (x : Fin 3 → Space), kinetic ![m0, m1, m2] ψ x + pairSum (fun r => g * r ^ p) x * ψ x ^ 2
    have hF := Test.comp ⟨a, b⟩ K.symm
    --> hF : Test fun x => ψ (K.symm x)
    have k := (key _ hF).2 (add_nonneg (by simp only [A]; positivity) (by
      --> ⊢ 0 ≤ ∫ (z : Space × Pair), B (fun x => ψ (K.symm x)) z ∂volume.prod volume
      rw [integral_prod _ (iB _ hF)]
      --> ⊢ 0 ≤ ∫ (x : Space) (y : Pair), B (fun x => ψ (K.symm x)) (x, y)
      exact integral_nonneg fun z => (H _ (hF.slice z)).trans_eq (by simp only [en, kin, B, hF.fderiv_slice])))
    --> k : E * ∫ (x : Fin 3 → Space), ψ (K.symm (K x)) ^ 2 ≤ ∫ (x : Fin (Nat.succ 0).succ.succ → Space), kinetic ![m0, m1, m2] (fun x => ψ (K.symm (K x))) x + pairSum (fun r => g * r ^ p) x * ψ (K.symm (K x)) ^ 2
    simpa only [K.symm_apply_apply] using k

end HP
end

/-! # The numerical facts give the Hall–Post inequality -/
noncomputable section
namespace HP
open Real Numerics Finset

lemma powr_eq {x : ℝ} (h : 0 < x) (y : ℝ) : powr x y = x ^ y := (rpow_def_of_pos h y).symm

lemma floor_le (F : Facts) {lo hi one r : ℝ} (h0 : 0 ≤ lo) (h1 : lo ≤ r)
    (h2 : ∀ b, 0 < b → 0 ≤ one / (hi + b) ∧ one / (hi + b) ≤ 1 / (r + b)) : |field r - field lo| ≤ drift lo hi one ∧
    floorOn lo hi one ≤ ∑ k ∈ range poles, divergence k (1 / (r + fb k)) (1 / (r + fb k)) - field r ^ 2 + lam * r ^ pp - level := by
  obtain ⟨⟨-, -, -, -, p0⟩, ⟨-, -, -, -, l0, b0, -⟩, -⟩ := F
  --> p0 : 0 < pp;  l0 : 0 < lam;  b0 : ∀ k < poles, 0 < fb k
  have t : ∀ k < poles, 1 / (r + fb k) ≤ 1 / (lo + fb k) := fun k hk => by have := b0 k hk; /-> k : ℕ;  hk : k < poles;  this : 0 < fb k  ⊢ 1 / (r + fb k) ≤ 1 / (lo + fb k) -/ gcongr
  have o : ∀ k < poles, ∀ s, 0 ≤ s → 0 ≤ 1 - fb k * (1 / (s + fb k)) := fun k hk s hs => by
    --> k : ℕ;  hk : k < poles;  s : ℝ;  hs : 0 ≤ s  ⊢ 0 ≤ 1 - fb k * (1 / (s + fb k))
    have := b0 k hk; rw [mul_one_div, sub_nonneg, div_le_one (by positivity)]; /-> this : 0 < fb k  ⊢ fb k ≤ s + fb k -/ linarith
  have d : |field r - field lo| ≤ drift lo hi one := by
    rw [field, field, add_sub_add_left_eq_sub, ← sum_sub_distrib]
    --> ⊢ |∑ x ∈ range poles, (fc x * (1 - fb x * (1 / (r + fb x))) ^ (fn x + 1) - fc x * (1 - fb x * (1 / (lo + fb x))) ^ (fn x + 1))| ≤ drift lo hi one
    refine (abs_sum_le_sum_abs _ _).trans (sum_le_sum fun k hk => ?_)
    --> k : ℕ;  hk : k ∈ range poles
    --> ⊢ |fc k * (1 - fb k * (1 / (r + fb k))) ^ (fn k + 1) - fc k * (1 - fb k * (1 / (lo + fb k))) ^ (fn k + 1)| ≤ |fc k| * ((1 - fb k * (one / (hi + fb k))) ^ (fn k + 1) - (1 - fb k * (1 / (lo + fb k))) ^ (fn k + 1))
    have b := b0 k (mem_range.1 hk)
    --> b : 0 < fb k
    have m : ∀ {x y : ℝ}, x ≤ y → 1 - fb k * y ≤ 1 - fb k * x := fun h => by gcongr
    rw [mem_range] at hk
    --> hk : k < poles
    rw [← mul_sub, abs_mul, abs_of_nonneg (sub_nonneg.2 (pow_le_pow_left₀ (o k hk _ h0) (m (t k hk)) _))]
    --> ⊢ |fc k| * (… - …) ≤ …
    exact mul_le_mul_of_nonneg_left (sub_le_sub_right (pow_le_pow_left₀ (o k hk _ (h0.trans h1)) (m (h2 _ b).2) _) _) (abs_nonneg _)
  refine ⟨d, sub_le_sub_right (add_le_add (sub_le_sub (sum_le_sum fun k hk => ?_) ?_) (mul_le_mul_of_nonneg_left ?_ l0.le)) _⟩
  --> k : ℕ;  hk : k ∈ range poles
  --> ⊢ min (divergence k (1 / (lo + fb k)) (one / (hi + fb k))) (divergence k (one / (hi + fb k)) (1 / (lo + fb k))) ≤ …
  · have b := b0 k (mem_range.1 hk)
    --> b : 0 < fb k
    have u := t k (mem_range.1 hk)
    --> u : 1 / (r + fb k) ≤ 1 / (lo + fb k)
    obtain ⟨v, w⟩ := h2 _ b
    --> v : 0 ≤ one / (hi + fb k);  w : one / (hi + fb k) ≤ 1 / (r + fb k)
    have := v.trans w; have := o k (mem_range.1 hk) _ h0; have := o k (mem_range.1 hk) _ (h0.trans h1)
    --> this✝¹ : 0 ≤ 1 / (r + fb k);  this✝ : 0 ≤ 1 - fb k * (1 / (lo + fb k))
    --> this : 0 ≤ 1 - fb k * (1 / (r + fb k))
    generalize 1 / (r + fb k) = x at *; generalize 1 / (lo + fb k) = y at *; generalize one / (hi + fb k) = z at *
    --> x : ℝ;  this✝¹ : 0 ≤ x;  this✝ : 0 ≤ 1 - fb k * x;  y : ℝ;  this : 0 ≤ 1 - fb k * y;  u : x ≤ y
    --> z : ℝ;  v : 0 ≤ z;  w : z ≤ x  ⊢ min (divergence k y z) (divergence k z y) ≤ divergence k x x
    have : 0 ≤ 1 - fb k * z := by nlinarith
    rcases le_total 0 (fc k) with c | c
    --> c : 0 ≤ fc k
    · exact (min_le_right _ _).trans (mul_le_mul_of_nonneg_left (by gcongr) c)
    --> c : fc k ≤ 0
    · exact (min_le_left _ _).trans (mul_le_mul_of_nonpos_left (by gcongr) c)
  --> ⊢ field r ^ 2 ≤ (|field lo| + drift lo hi one) ^ 2
  · rw [← sq_abs]; gcongr; /-> ⊢ |field r| ≤ |field lo| + drift lo hi one -/ linarith [abs_sub_abs_le_abs_sub (field r) (field lo)]
  --> ⊢ (if 0 < lo then powr lo pp else 0) ≤ r ^ pp
  · split_ifs with h
    --> h : 0 < lo  ⊢ powr lo pp ≤ r ^ pp
    · rw [powr_eq h]; /-> ⊢ lo ^ pp ≤ r ^ pp -/ gcongr
    --> h : ¬0 < lo  ⊢ 0 ≤ r ^ pp
    · exact rpow_nonneg (h0.trans h1) _

lemma riccati (F : Facts) {r : ℝ} (r0 : 0 < r) : 0 ≤ ∑ k ∈ range poles, divergence k (1 / (r + fb k)) (1 / (r + fb k)) - field r ^ 2 + lam * r ^ pp - level +
    kap ^ 2 * bump r - bump r * |field r - (kap ^ 2 - 1 / 2) * r| ^ 2 / (1 - bump r) := by
  obtain ⟨k0, k1, x0, x1, -, -, C, e1, T⟩ := F.2.1
  --> k0 : 0 < kap;  k1 : kap < 1;  x0 : 0 ≤ mix;  x1 : mix < 1
  --> C : ∀ j < cells, 0 < cell (edge j) (edge (j + 1));  e1 : 1 < edge cells;  T : 0 < beyond (edge cells)
  have mu : 0 < (1 - kap ^ 2) / 2 := by nlinarith
  have b0 : ∀ r, 0 ≤ bump r := fun r => mul_nonneg x0 (exp_pos _).le
  have b1 : ∀ r, bump r ≤ mix := fun r => mul_le_of_le_one_right x0 (exp_le_one_iff.2 (neg_nonpos.2 (by positivity)))
  have b2 : ∀ r s, 0 ≤ r → r ≤ s → bump s ≤ bump r := fun r s a b => by unfold bump; /-> r0 : 0 < r✝;  s : ℝ;  a : 0 ≤ r;  b : r ≤ s  ⊢ mix * rexp (-((1 - kap ^ 2) / 2 * s ^ 2)) ≤ mix * rexp (-((1 - kap ^ 2) / 2 * r ^ 2)) -/ gcongr
  have cover : ∀ n, r < edge n → ∃ j < n, edge j ≤ r ∧ r < edge (j + 1) := by
    intro n; induction n with
    --> ⊢ r < edge 0 → ∃ j < 0, edge j ≤ r ∧ r < edge (j + 1)
    | zero => intro h; simp [edge] at h; /-> h : r < 0 -/ linarith
    --> n : ℕ;  ih : r < edge n → ∃ j < n, edge j ≤ r ∧ r < edge (j + 1)
    --> ⊢ r < edge (n + 1) → ∃ j < n + 1, edge j ≤ r ∧ r < edge (j + 1)
    | succ n ih => exact fun h => (lt_or_ge r (edge n)).elim (fun k => (ih k).imp fun j hj => ⟨by omega, hj.2⟩) fun k => ⟨n, by omega, k, h⟩
  rcases lt_or_ge r (edge cells) with h | h
  --> h : r < edge cells
  · obtain ⟨j, hj, a, b⟩ := cover _ h
    --> j : ℕ;  hj : j < cells;  a : edge j ≤ r;  b : r < edge (j + 1)
    have c := C j hj
    --> c : 0 < cell (edge j) (edge (j + 1))
    have l0 : 0 ≤ edge j := by unfold edge; /-> ⊢ 0 ≤ if j = 0 then 0 else rexp (knob 5 + knob 6 * log (↑j / (↑cells + 1 - ↑j))) -/ positivity
    generalize edge j = lo at *; generalize edge (j + 1) = hi at *
    --> lo : ℝ;  a : lo ≤ r;  l0 : 0 ≤ lo;  hi : ℝ;  b : r < hi;  c : 0 < cell lo hi
    have := r0.trans b
    --> this : 0 < hi
    obtain ⟨d, f⟩ := floor_le F (hi := hi) (one := 1) l0 a fun b hb => ⟨by positivity, by gcongr⟩
    --> d : |field r - field lo| ≤ drift lo hi 1
    --> f : floorOn lo hi 1 ≤ ∑ k ∈ range poles, divergence k (1 / (r + fb k)) (1 / (r + fb k)) - field r ^ 2 + lam * r ^ pp - level
    refine c.le.trans (sub_le_sub (add_le_add f (mul_le_mul_of_nonneg_left (b2 _ _ r0.le b.le) (sq_nonneg _))) ?_)
    --> ⊢ … ≤ bump lo * (|field lo - (kap ^ 2 - 1 / 2) * lo| + drift lo hi 1 + |kap ^ 2 - 1 / 2| * (hi - lo)) ^ 2 / (1 - bump lo)
    generalize kap ^ 2 - 1 / 2 = z
    --> z : ℝ
    --> ⊢ bump r * |field r - z * r| ^ 2 / (1 - bump r) ≤ bump lo * (|field lo - z * lo| + drift lo hi 1 + |z| * (hi - lo)) ^ 2 / (1 - bump lo)
    have := b2 _ _ l0 a; have := b0 lo
    --> this✝ : bump r ≤ bump lo;  this : 0 ≤ bump lo
    have : 0 < 1 - bump lo := by linarith [b1 lo]
    gcongr
    --> ⊢ |field r - z * r| ≤ |field lo - z * lo| + drift lo hi 1 + |z| * (hi - lo)
    rw [show field r - z * r = field lo - z * lo + (field r - field lo) - z * (r - lo) by ring]
    --> ⊢ |field lo - z * lo + (field r - field lo) - z * (r - lo)| ≤ …
    refine (abs_sub _ _).trans (add_le_add ((abs_add_le _ _).trans (by linarith)) ?_)
    --> ⊢ |z * (r - lo)| ≤ |z| * (hi - lo)
    rw [abs_mul, abs_of_nonneg (sub_nonneg.2 a)]; /-> ⊢ |z| * (r - lo) ≤ |z| * (hi - lo) -/ gcongr
  --> h : edge cells ≤ r
  · generalize edge cells = lo at *
    --> lo : ℝ;  e1 : 1 < lo;  T : 0 < beyond lo;  h : lo ≤ r
    have l0 : 0 < lo := by linarith
    obtain ⟨d, f⟩ := floor_le F (hi := lo) (one := 0) l0.le h fun b hb => by rw [zero_div]; /-> b : ℝ;  hb : 0 < b  ⊢ 0 ≤ 0 ∧ 0 ≤ 1 / (r + b) -/ exact ⟨le_rfl, by positivity⟩
    --> d : |field r - field lo| ≤ drift lo lo 0
    --> f : floorOn lo lo 0 ≤ ∑ k ∈ range poles, divergence k (1 / (r + fb k)) (1 / (r + fb k)) - field r ^ 2 + lam * r ^ pp - level
    refine T.le.trans (sub_le_sub (le_add_of_le_of_nonneg f (mul_nonneg (sq_nonneg _) (b0 r)))
      (div_le_div₀ (by positivity) ?_ (by linarith) (by linarith [b1 r])))
    --> ⊢ … ≤ 2 * mix / ((1 - kap ^ 2) / 2 * lo) ^ 2 * (|field lo| + drift lo lo 0 + |kap ^ 2 - 1 / 2|) ^ 2
    unfold bump; generalize kap ^ 2 - 1 / 2 = z; generalize (1 - kap ^ 2) / 2 = μ at mu
    --> z μ : ℝ;  mu : 0 < μ
    --> ⊢ mix * rexp (-(μ * r ^ 2)) * |field r - z * r| ^ 2 ≤ 2 * mix / (μ * lo) ^ 2 * (|field lo| + drift lo lo 0 + |z|) ^ 2
    have e : exp (-(μ * r ^ 2)) ≤ ((μ * r ^ 2) ^ 2 / 2)⁻¹ := by
      rw [exp_neg]; gcongr; /-> ⊢ (μ * r ^ 2) ^ 2 / 2 ≤ rexp (μ * r ^ 2) -/ simpa using pow_div_factorial_le_exp _ (by positivity : 0 ≤ μ * r ^ 2) 2
    have y : |field r - z * r| ≤ (|field lo| + drift lo lo 0 + |z|) * r := by
      refine (abs_sub _ _).trans ?_
      --> ⊢ |field r| + |z * r| ≤ (|field lo| + drift lo lo 0 + |z|) * r
      rw [abs_mul, abs_of_pos r0]
      --> ⊢ |field r| + |z| * r ≤ (|field lo| + drift lo lo 0 + |z|) * r
      nlinarith [abs_sub_abs_le_abs_sub (field r) (field lo), abs_nonneg (field r)]
    calc _ ≤ mix * ((μ * r ^ 2) ^ 2 / 2)⁻¹ * ((|field lo| + drift lo lo 0 + |z|) * r) ^ 2 := by gcongr
      _ = 2 * mix / (μ * r) ^ 2 * (|field lo| + drift lo lo 0 + |z|) ^ 2 := by field_simp
      _ ≤ _ := by gcongr

lemma meson_fact (F : Facts) : Meson (fun r => lam * r ^ pp - level - eta / r) (mix * kap ^ 5) := by
  obtain ⟨k0, k1, x0, x1, -, b0, -⟩ := F.2.1
  --> k0 : 0 < kap;  k1 : kap < 1;  x0 : 0 ≤ mix;  x1 : mix < 1;  b0 : ∀ k < poles, 0 < fb k
  have := continuous_rpow_const F.1.2.2.2.2.le
  --> this : Continuous fun x => x ^ pp
  refine meson_of_field (y := field) (y' := fun r => ∑ k ∈ range poles, fc k * (fn k + 1) * (1 - fb k * (1 / (r + fb k))) ^ fn k * fb k / (r + fb k) ^ 2) k0 k1 x0 x1
    ((this.const_mul _).sub continuous_const) (fun r hr => ?_) (continuous_finsetSum _ fun k hk => ?_) fun r M hr e => ?_
  --> r : ℝ;  hr : 0 ≤ r
  --> ⊢ HasDerivAt field (∑ k ∈ range poles, fc k * (↑(fn k) + 1) * (1 - fb k * (1 / (r + fb k))) ^ fn k * fb k / (r + fb k) ^ 2) r
  · refine (HasDerivAt.fun_sum fun k hk => ?_).const_add _
    --> k : ℕ;  hk : k ∈ range poles
    --> ⊢ HasDerivAt (fun x => fc k * (1 - fb k * (1 / (x + fb k))) ^ (fn k + 1)) (… / (r + fb k) ^ 2) r
    have := b0 k (mem_range.1 hk)
    --> this : 0 < fb k
    exact ((((((hasDerivAt_const r 1).fun_div ((hasDerivAt_id' r).add_const _) (by positivity)).const_mul _).const_sub 1).fun_pow _).const_mul _).congr_deriv (by
      --> ⊢ fc k * (↑(fn k + 1) * (1 - fb k * (1 / (r + fb k))) ^ (fn k + 1 - 1) * -(fb k * ((0 * (r + fb k) - 1 * 1) / (r + fb k) ^ 2))) = … / (r + fb k) ^ 2
      simp only [Nat.add_sub_cancel]; push_cast; /-> ⊢ fc k * ((↑(fn k) + 1) * … * -(fb k * ((0 * (r + fb k) - 1 * 1) / (r + fb k) ^ 2))) = fc k * (↑(fn k) + 1) * (1 - fb k * (1 / (r + fb k))) ^ fn k * fb k / (r + fb k) ^ 2 -/ ring)
  --> k : ℕ;  hk : k ∈ range poles
  --> ⊢ Continuous fun x => fc k * (↑(fn k) + 1) * (1 - fb k * (1 / (‖x‖ + fb k))) ^ fn k * fb k / (‖x‖ + fb k) ^ 2
  · have := b0 k (mem_range.1 hk)
    --> this : 0 < fb k
    fun_prop (disch := intro x; positivity)
  --> r M : ℝ;  hr : 0 < r;  e : M = mix * rexp (-((1 - kap ^ 2) / 2 * r ^ 2))
  --> ⊢ 0 ≤ ∑ k ∈ range poles, fc k * (↑(fn k) + 1) * (1 - fb k * (1 / (r + fb k))) ^ fn k * fb k / (r + fb k) ^ 2 + (2 * field r - eta) / r - field r ^ 2 + (lam * r ^ pp - level) + kap ^ 2 * M - M * (field r - (kap ^ 2 - 1 / 2) * r) ^ 2 / (1 - M)
  · refine (riccati F hr).trans_eq ?_
    --> ⊢ ∑ k ∈ range poles, divergence k (1 / (r + fb k)) (1 / (r + fb k)) - field r ^ 2 + lam * r ^ pp - level + kap ^ 2 * bump r - bump r * |field r - (kap ^ 2 - 1 / 2) * r| ^ 2 / (1 - bump r) = …
    have : ∑ k ∈ range poles, divergence k (1 / (r + fb k)) (1 / (r + fb k)) = ∑ k ∈ range poles, fc k * (fn k + 1) * (1 - fb k * (1 / (r + fb k))) ^ fn k * fb k / (r + fb k) ^ 2 + (2 * field r - eta) / r := by
      rw [field, show ∀ s : ℝ, 2 * (eta / 2 + s) - eta = 2 * s from fun s => by ring, mul_sum, sum_div, ← sum_add_distrib]
      --> ⊢ … = ∑ x ∈ range poles, (fc x * (↑(fn x) + 1) * (1 - fb x * (1 / (r + fb x))) ^ fn x * fb x / (r + fb x) ^ 2 + 2 * (fc x * (1 - fb x * (1 / (r + fb x))) ^ (fn x + 1)) / r)
      refine sum_congr rfl fun k hk => ?_
      --> k : ℕ;  hk : k ∈ range poles
      --> ⊢ … = fc k * (↑(fn k) + 1) * (1 - fb k * (1 / (r + fb k))) ^ fn k * fb k / (r + fb k) ^ 2 + 2 * (fc k * (1 - fb k * (1 / (r + fb k))) ^ (fn k + 1)) / r
      have := b0 k (mem_range.1 hk)
      --> this : 0 < fb k
      rw [divergence, pow_succ _ (fn k)]; generalize (1 - fb k * (1 / (r + fb k))) ^ fn k = u
      --> u : ℝ
      --> ⊢ fc k * (u * ((↑(fn k) + 1) * fb k * (1 / (r + fb k)) ^ 2 + 2 * (1 / (r + fb k)))) = fc k * (↑(fn k) + 1) * u * fb k / (r + fb k) ^ 2 + 2 * (fc k * (u * (1 - fb k * (1 / (r + fb k))))) / r
      field_simp; /-> ⊢ fc k * u * r * ((↑(fn k) + 1) * fb k + (r + fb k) * 2) = fc k * u * ((↑(fn k) + 1) * fb k * r + (r + fb k) * 2 * (r + fb k - fb k)) -/ ring
    rw [this, sq_abs, e, ← bump]; /-> ⊢ … + lam * r ^ pp - level + kap ^ 2 * bump r - bump r * … / (1 - bump r) = ∑ k ∈ range poles, fc k * (↑(fn k) + 1) * (1 - fb k * (1 / (r + fb k))) ^ fn k * fb k / (r + fb k) ^ 2 + (2 * field r - eta) / r - field r ^ 2 + (lam * r ^ pp - level) + kap ^ 2 * bump r - bump r * (field r - (kap ^ 2 - 1 / 2) * r) ^ 2 / (1 - bump r) -/ ring

def ww : Fin 3 → ℝ := ![w0, w1, w2]

lemma gap_fact (F : Facts) : Gap ww (fun q => coupling * pot pp q - lower - eta0 * coul q) (mix * kap ^ 5) := by
  obtain ⟨s0, l0, t0, A, K, P, E⟩ := F.2.2.1
  --> s0 : 0 < sg0;  l0 : 0 < l2;  t0 : 0 < top
  --> A : ∀ i < 3, 0 ≤ strength i ∧ 0 < width i ∧ strength i * lam ≤ coupling * powr (width i) pp ∧ eta0 ≤ strength i * eta * width i
  --> K : psd 2 fun a b => (w2 + if a ≠ b then 0 else if a = 0 then w1 else w0) - ∑ i ∈ range 3, strength i * push i a * push i b
  --> P : psd 3 fun i j => (if i = j then top * strength i else 0) - strength i * strength j * |cs i * cs j + sn i * sn j|
  --> E : lower ≤ level * ∑ i ∈ range 3, strength i - mix * kap ^ 5 * top
  have W := fun i : Fin 3 => (A i i.2).2.1
  --> W : ∀ (i : Fin 3), 0 < width ↑i
  let d : Fin 3 → Dir := fun i => ⟨cs i, sn i, by
    --> i : Fin 3  ⊢ cs ↑i ^ 2 + sn ↑i ^ 2 = 1
    have := W i
    --> this : 0 < width ↑i
    have e : width i ^ 2 = ux i ^ 2 + uy i ^ 2 := sq_sqrt (by positivity)
    unfold cs sn; field_simp; /-> ⊢ uy ↑i ^ 2 + ux ↑i ^ 2 = width ↑i ^ 2 -/ linarith⟩
  let L := lin sg0 0 l1 l2 (by simpa using (mul_pos s0 l0).ne')
  refine hall_post F.1.2.2.2.2.le (mul_nonneg F.2.1.2.2.1 (pow_pos F.2.1.1 5).le) (meson_fact F) L d ww (strength ·) (width ·) t0
    (fun i => by simpa only [powr_eq (W i)] using A i i.2) (fun i q => ?_) (fun D k => ?_) (fun x => ?_) (by rwa [sum_range] at E)
  --> i : Fin 3;  q : Pair  ⊢ (side i) (L q) = width ↑i • ((d i).J q).2
  · simp only [Dir.J_apply, d, smul_add, smul_smul, cs, sn, neg_div, neg_neg, mul_div_cancel₀ _ (W i).ne']
    --> ⊢ (side i) (L q) = ux ↑i • q.1 + uy ↑i • q.2
    fin_cases i <;> simp [side, L, lin_apply, ux, uy]; /-> ⊢ sg0 • q.1 - (l1 • q.1 + l2 • q.2) = (sg0 - l1) • q.1 + -(l2 • q.2) -/ module
  --> D : Pair →L[ℝ] ℝ;  k : Fin 3
  --> ⊢ ∑ i, strength ↑i * D (L ((d i).J (0, ax k))) ^ 2 ≤ ∑ j, ww j * (D (mv j k) * D (mv j k))
  · have e : ∀ i, L ((d i).J (0, ax k)) = push i 0 • mv 1 k + push i 1 • mv 0 k := fun i => by
      --> i : Fin 3  ⊢ L ((d i).J (0, ax k)) = push (↑i) 0 • mv 1 k + push (↑i) 1 • mv 0 k
      simp [L, lin_apply, Dir.J_apply, d, mv, push, ux, uy]; /-> ⊢ sg0 • sn ↑i • ax k = (sg0 * sn ↑i) • ax k ∧ l1 • sn ↑i • ax k + -(l2 • cs ↑i • ax k) = (l1 * sn ↑i - l2 * cs ↑i) • ax k -/ constructor <;> module
    have u : mv 2 k = mv 0 k + mv 1 k := by simp [mv]
    have := K fun a => if a = 0 then D (mv 1 k) else D (mv 0 k)
    --> this : 0 ≤ ∑ i ∈ range 2, ∑ j ∈ range 2, (if i = 0 then D (mv 1 k) else D (mv 0 k)) * (fun a b => (w2 + if a ≠ b then 0 else if a = 0 then w1 else w0) - ∑ i ∈ range 3, strength i * push i a * push i b) i j * if j = 0 then D (mv 1 k) else D (mv 0 k)
    simp [sum_range_succ] at this
    simp [e, u, Fin.sum_univ_three, ww]; /-> ⊢ strength 0 * (push 0 0 * D (mv 1 k) + push 0 1 * D (mv 0 k)) ^ 2 + strength 1 * (push 1 0 * D (mv 1 k) + push 1 1 * D (mv 0 k)) ^ 2 + strength 2 * (push 2 0 * D (mv 1 k) + push 2 1 * D (mv 0 k)) ^ 2 ≤ w0 * (D (mv 0 k) * D (mv 0 k)) + w1 * (D (mv 1 k) * D (mv 1 k)) + w2 * ((D (mv 0 k) + D (mv 1 k)) * (D (mv 0 k) + D (mv 1 k))) -/ linear_combination this
  --> x : Fin 3 → ℝ
  --> ⊢ ∑ i, ∑ j, strength ↑i * strength ↑j * (|(d i).c * (d j).c + (d i).s * (d j).s| * x i * x j) ≤ top * ∑ i, strength ↑i * x i ^ 2
  · have := P fun a => if a = 0 then x 0 else if a = 1 then x 1 else x 2
    --> this : 0 ≤ ∑ i ∈ range 3, ∑ j ∈ range 3, (if i = 0 then x 0 else if i = 1 then x 1 else x 2) * (fun i j => (if i = j then top * strength i else 0) - strength i * strength j * |cs i * cs j + sn i * sn j|) i j * if j = 0 then x 0 else if j = 1 then x 1 else x 2
    simp [sum_range_succ] at this
    simp [Fin.sum_univ_three, d]; linear_combination this

lemma claim_iff (F : Facts) (E : ℝ) : Claim E ↔ ∀ f, Test f → 0 ≤ en ww (fun q => coupling * pot pp q - E) f f := by
  obtain ⟨a, b, c, s, p⟩ := F.1
  --> a : 0 < m0;  b : 0 < m1;  c : 0 < m2;  s : 0 < scale;  p : 0 < pp
  rw [coupling, powr_eq s]
  --> ⊢ Claim E ↔ ∀ (f : Pair → ℝ), Test f → 0 ≤ en ww (fun q => 3.435 / scale ^ pp * pot pp q - E) f f
  have e : firstMass = m0 ∧ secondMass = m1 ∧ thirdMass = m2 ∧ power = pp := by norm_num [firstMass, secondMass, thirdMass, power, m0, m1, m2, pp]
  rw [Claim, e.1, e.2.1, e.2.2.1, e.2.2.2]
  --> ⊢ EnergyAtLeast 3 ![m0, m1, m2] (pairSum fun r => 3.435 * r ^ pp) E ↔ …
  exact centre a b c s p.le

/-- The plain optimized Hall–Post bound. -/
theorem hall_post_bound (F : Facts) (h : mix = 0) (h' : eta0 = 0) : Claim lower := by
  obtain ⟨χ, C, -, G⟩ := gap_fact F
  --> χ : Pair → ℝ;  C : ℝ
  --> G : ∀ (f : Pair → ℝ), Test f → 0 ≤ en ww (fun q => coupling * pot pp q - lower - eta0 * coul q) f f + mix * kap ^ 5 * C * (∫ (q : Pair), χ q * f q) ^ 2
  exact (claim_iff F _).2 (by simpa [h, h'] using G)

end HP
end

/-! # The terms of the trial function, and Temple's argument -/
noncomputable section
namespace HP
open Real Set Filter Topology

def xx (i : Fin 3) (q : Pair) : ℝ := rr i q / per q
def term (a : Fin 3 → ℝ) (d : ℝ) (q : Pair) : ℝ := (∏ i, xx i q ^ a i) * (per q ^ d * exp (-per q / 2))
def dr (i : Fin 3) (v q : Pair) : ℝ := inner ℝ (side i q) (side i v) / rr i q
def gg (a : Fin 3 → ℝ) (d : ℝ) (i : Fin 3) (q : Pair) : ℝ := a i * (rr i q)⁻¹ + (d - ∑ i, a i) * (per q)⁻¹ - 1 / 2
def p1 (a : Fin 3 → ℝ) (d : ℝ) (v q : Pair) : ℝ := ∑ i, gg a d i q * dr i v q
def p2 (a : Fin 3 → ℝ) (d : ℝ) (v q : Pair) : ℝ := ∑ i,
  ((-a i * ((rr i q)⁻¹ * (rr i q)⁻¹ * dr i v q) - (d - ∑ i, a i) * ((per q)⁻¹ * (per q)⁻¹ * ∑ i, dr i v q)) * dr i v q +
    gg a d i q * ((rr i q)⁻¹ * (rr i v ^ 2 - dr i v q * dr i v q)))
def localKin (w a : Fin 3 → ℝ) (d : ℝ) (q : Pair) : ℝ :=
  ∑ j, ∑ k, -w j * (p1 a d (mv j k) q * p1 a d (mv j k) q + p2 a d (mv j k) q)

lemma Apart.xx {q} (h : Apart q) (i) : 0 < xx i q := div_pos (h i) h.per
lemma Apart.near {q} (h : Apart q) : ∀ᶠ z in 𝓝 q, Apart z :=
  eventually_all.2 fun i => (rr_cont i).continuousAt.eventually (lt_mem_nhds (h i))

lemma ord_dr (i v) : Ord 0 (dr i v) := ⟨by unfold dr; fun_prop, rr i v, fun q => by
  --> ⊢ |dr i v q| ≤ rr i v * wt q ^ 0
  rw [dr, abs_div, abs_of_nonneg (rr_nn i q), pow_zero, mul_one]
  --> ⊢ |inner ℝ ((side i) q) ((side i) v)| / rr i q ≤ rr i v
  exact div_le_of_le_mul₀ (rr_nn _ _) (rr_nn _ _) ((abs_real_inner_le_norm _ _).trans_eq (mul_comm _ _))⟩
lemma ord_gg (a d i) : Ord 1 (gg a d i) := (((ord_inv i).smul _).add (ord_per.smul _)).sub (.const _)
lemma ord_p1 (a d v) : Ord 1 (p1 a d v) := Ord.sum fun i => (ord_gg a d i).mul (ord_dr i v)
lemma ord_p2 (a d v) : Ord 2 (p2 a d v) := Ord.sum fun i =>
  ((((((ord_inv i).mul (ord_inv i)).mul (ord_dr i v)).smul _).sub
    (((ord_per.mul ord_per).mul (Ord.sum fun i => ord_dr i v)).smul _)).mul (ord_dr i v)).add
    ((ord_gg a d i).mul ((ord_inv i).mul ((Ord.const _).sub ((ord_dr i v).mul (ord_dr i v)))))

section
variable {q v : Pair} {t : ℝ} (a : Fin 3 → ℝ) (d : ℝ)
lemma der_side (i) : HasDerivAt (fun t : ℝ => side i (q + t • v)) (side i v) t :=
  (side i).hasFDerivAt.comp_hasDerivAt t (line_deriv q v t)
lemma der_rr (h : Apart (q + t • v)) (i) : HasDerivAt (fun t : ℝ => rr i (q + t • v)) (dr i v (q + t • v)) t :=
  norm_deriv (der_side i) (norm_pos_iff.1 (h i))
lemma der_per (h : Apart (q + t • v)) : HasDerivAt (fun t : ℝ => per (q + t • v)) (∑ i, dr i v (q + t • v)) t :=
  HasDerivAt.fun_sum fun i _ => der_rr h i

lemma der_p1 (h : Apart (q + t • v)) : HasDerivAt (fun t : ℝ => p1 a d v (q + t • v)) (p2 a d v (q + t • v)) t := by
  refine HasDerivAt.fun_sum fun i _ => ((((((der_rr h i).fun_inv (h i).ne').const_mul _).fun_add
    (((der_per h).fun_inv h.per.ne').const_mul _)).sub_const _).fun_mul
    (((der_side i).inner ℝ (hasDerivAt_const t (side i v))).fun_div (der_rr h i) (h i).ne')).congr_deriv ?_
  --> i : Fin 3;  x✝ : i ∈ Finset.univ  ⊢ (long)
  generalize q + t • v = z at h
  --> z : Pair;  h : Apart z  ⊢ (long)
  have := h i; have := h.per
  --> this✝ : 0 < rr i z;  this : 0 < per z  ⊢ (long)
  generalize ∑ i, dr i v z = s
  --> s : ℝ  ⊢ (long)
  rw [inner_zero_right, real_inner_self_eq_norm_sq, ← rr, dr, gg]; field_simp; ring

lemma der_term (h : Apart (q + t • v)) :
    HasDerivAt (fun t : ℝ => term a d (q + t • v)) (p1 a d v (q + t • v) * term a d (q + t • v)) t := by
  have X := fun i => ((der_rr h i).fun_div (der_per h) h.per.ne').rpow_const (p := a i) (.inl (h.xx i).ne')
  --> X : ∀ (i : Fin 3), HasDerivAt (fun y => (rr i (q + y • v) / per (q + y • v)) ^ a i) ((dr i v (q + t • v) * per (q + t • v) - rr i (q + t • v) * ∑ i, dr i v (q + t • v)) / per (q + t • v) ^ 2 * a i * (rr i (q + t • v) / per (q + t • v)) ^ (a i - 1)) t
  simp only [term, xx, Fin.prod_univ_three]
  refine ((((X 0).fun_mul (X 1)).fun_mul (X 2)).fun_mul (((der_per h).rpow_const (p := d) (.inl h.per.ne')).fun_mul
    ((der_per h).fun_neg.div_const 2).exp)).congr_deriv ?_
  clear X; generalize q + t • v = z at h
  --> z : Pair;  h : Apart z  ⊢ (long)
  have := h 0; have := h 1; have := h 2; have := h.per
  --> this✝² : 0 < rr 0 z;  this✝¹ : 0 < rr 1 z;  this✝ : 0 < rr 2 z;  this : 0 < per z  ⊢ (long)
  simp only [rpow_sub_one (div_pos (h _) h.per).ne', rpow_sub_one h.per.ne', p1, gg, Fin.sum_univ_three]
  field_simp; ring

lemma term_smooth (h : Apart q) : ContDiffAt ℝ (⊤ : ℕ∞) (term a d) q := by
  have r : ∀ i, ContDiffAt ℝ (⊤ : ℕ∞) (rr i) q := fun i => (side i).contDiff.contDiffAt.norm ℝ (norm_pos_iff.1 (h i))
  have s : ContDiffAt ℝ (⊤ : ℕ∞) per q := ContDiffAt.sum fun i _ => r i
  exact (contDiffAt_prod fun i _ => ((r i).div s h.per.ne').rpow_const_of_ne (h.xx i).ne').mul
    ((s.rpow_const_of_ne h.per.ne').mul (s.neg.div_const 2).exp)

lemma fderiv_term (h : Apart q) (v) : fderiv ℝ (term a d) q v = p1 a d v q * term a d q :=
  fderiv_of_along (g := fun q => p1 a d v q * term a d q) ((term_smooth a d h).differentiableAt (by simp))
    (der_term a d (by simpa using h))
end

variable {a w : Fin 3 → ℝ} {d : ℝ} {f g φ T W : Pair → ℝ}

lemma term_decay (ha : ∀ i, 0 ≤ a i) (hd : 0 ≤ d) : ∃ C, 0 < C ∧ ∀ q, |term a d q| ≤ C * exp (-(3 * per q / 8)) := by
  obtain ⟨C, C0, h⟩ := rpow_le_exp hd
  --> C : ℝ;  C0 : 0 < C;  h : ∀ (s : ℝ), 0 ≤ s → s ^ d ≤ C * rexp (s / 8)
  refine ⟨C, C0, fun q => ?_⟩
  --> q : Pair
  have s := per_nn q
  --> s : 0 ≤ per q
  have x : ∀ i, 0 ≤ xx i q := fun i => div_nonneg (rr_nn i q) s
  rw [term, abs_of_nonneg (mul_nonneg (Finset.prod_nonneg fun i _ => rpow_nonneg (x i) _) (by positivity))]
  --> ⊢ (∏ i, xx i q ^ a i) * (per q ^ d * rexp (-per q / 2)) ≤ C * rexp (-(3 * per q / 8))
  refine (mul_le_of_le_one_left (by positivity) (Finset.prod_le_one (fun i _ => rpow_nonneg (x i) _) fun i _ =>
    rpow_le_one (x i) (div_le_one_of_le₀ (rr_le i q) s) (ha i))).trans ((mul_le_mul_of_nonneg_right (h _ s) (exp_pos _).le).trans_eq ?_)
  --> ⊢ C * rexp (per q / 8) * rexp (-per q / 2) = C * rexp (-(3 * per q / 8))
  rw [mul_assoc, ← exp_add]; congr 2; /-> ⊢ per q / 8 + -per q / 2 = -(3 * per q / 8) -/ ring

lemma term_nice (ha : ∀ i, 0 ≤ a i) (hd : 0 ≤ d) : Nice (term a d) := by
  obtain ⟨C, -, h⟩ := term_decay ha hd
  --> C : ℝ;  h : ∀ (q : Pair), |term a d q| ≤ C * rexp (-(3 * per q / 8))
  have l := l2_of_decay (by unfold term xx; fun_prop) C h
  --> l : MemLp (fun q => wt q * term a d q) 2 volume
  exact ⟨fun q => term_smooth a d, l, fun v => ((ord_p1 a d v).l2 l).ae_eq (ae_apart.mono fun q h => (fderiv_term a d h v).symm)⟩

/-- `T` is the kinetic energy operator applied to `φ`. -/
def Good (w : Fin 3 → ℝ) (φ T : Pair → ℝ) : Prop :=
  Nice φ ∧ ∀ f, Nice f → Integrable (fun q => f q * T q) ∧ ∫ q, kin w f φ q = ∫ q, f q * T q

lemma term_good (w) (ha : ∀ i, 0 ≤ a i) (hd : 0 ≤ d) : Good w (term a d) fun q => localKin w a d q * term a d q := by
  have N := term_nice ha hd
  --> N : Nice (term a d)
  refine ⟨N, fun f hf => ?_⟩
  --> f : Pair → ℝ;  hf : Nice f
  --> ⊢ Integrable (fun q => f q * (fun q => localKin w a d q * term a d q) q) volume ∧ ∫ (q : Pair), kin w f (term a d) q = ∫ (q : Pair), f q * (fun q => localKin w a d q * term a d q) q
  have o := fun v => ((ord_p1 a d v).mul (ord_p1 a d v)).add (ord_p2 a d v)
  --> o : ∀ (v : Pair), Ord (1 + 1) fun q => p1 a d v q * p1 a d v q + p2 a d v q
  have i0 : Integrable fun q => f q * (localKin w a d q * term a d q) :=
    (Ord.sum fun j => Ord.sum fun k => (o (mv j k)).smul (-w j)).int hf.l2 N.l2
  let D := fun v q => fderiv ℝ f q v * fderiv ℝ (term a d) q v + f q * ((p1 a d v q * p1 a d v q + p2 a d v q) * term a d q)
  have iD : ∀ v, Integrable (D v) := fun v => (int_mul (hf.grad v) (N.grad v)).add ((o v).int hf.l2 N.l2)
  have z : ∀ j k, ∫ q, D (mv j k) q = 0 := fun j k =>
    integral_deriv_zero (mv j k) ((ae_line j k).mono fun q h t =>
      ((along (hf.diff (h t))).fun_mul ((der_p1 a d (h t)).fun_mul (der_term a d (h t)))).congr_deriv (by
        --> j k : Fin 3;  q : Pair;  h : ∀ (t : ℝ), Apart (q + t • mv j k);  t : ℝ
        --> ⊢ (fderiv ℝ f (q + t • mv j k)) (mv j k) * (p1 a d (mv j k) (q + t • mv j k) * term a d (q + t • mv j k)) + f (q + t • mv j k) * (p2 a d (mv j k) (q + t • mv j k) * term a d (q + t • mv j k) + p1 a d (mv j k) (q + t • mv j k) * (p1 a d (mv j k) (q + t • mv j k) * term a d (q + t • mv j k))) = D (mv j k) (q + t • mv j k)
        simp only [D, fderiv_term a d (h t)]; ring)) (int_mul hf.mem ((ord_p1 a d (mv j k)).l2 N.l2)) (iD _)
  have : ∫ q, ∑ j : Fin 3 × Fin 3, w j.1 * D (mv j.1 j.2) q = 0 := by
    rw [integral_finsetSum _ fun j _ => (iD _).const_mul _]; /-> ⊢ ∑ i, ∫ (a : Pair), w i.1 * D (mv i.1 i.2) a ∂volume = 0 -/ simp [integral_const_mul, z]
  refine ⟨i0, sub_eq_zero.1 (Eq.trans ?_ this)⟩
  --> ⊢ (∫ (q : Pair), kin w f (term a d) q) - … = ∫ (q : Pair), ∑ j, w j.1 * D (mv j.1 j.2) q
  rw [← integral_sub (hf.ikin N w) i0]; congr 1; ext q
  --> q : Pair
  --> ⊢ kin w f (term a d) q - f q * (localKin w a d q * term a d q) = ∑ j, w j.1 * D (mv j.1 j.2) q
  simp only [kin, localKin, D, Fintype.sum_prod_type, Fin.sum_univ_three]; ring

lemma Good.sum {ι : Type*} (s : Finset ι) (c : ι → ℝ) {φ T : ι → Pair → ℝ} (h : ∀ i, Good w (φ i) (T i)) :
    Good w (fun q => ∑ i ∈ s, c i * φ i q) fun q => ∑ i ∈ s, c i * T i q := by
  classical
  induction s using Finset.induction_on with
  --> ⊢ Good w (fun q => ∑ i ∈ ∅, c i * φ i q) fun q => ∑ i ∈ ∅, c i * T i q
  | empty => exact ⟨Test.nice ⟨contDiff_const, HasCompactSupport.zero⟩, fun f _ => by simp [kin]⟩
  | insert i s hi ih =>
    --> i : ι;  hi : i ∉ s;  ih : Good w (fun q => ∑ i ∈ s, c i * φ i q) fun q => ∑ i ∈ s, c i * T i q
    --> ⊢ Good w (fun q => ∑ i ∈ insert i s, c i * φ i q) fun q => ∑ i ∈ insert i s, c i * T i q
    simp only [Finset.sum_insert hi, add_comm (c i * _)]
    --> ⊢ Good w (fun q => ∑ i ∈ s, c i * φ i q + c i * φ i q) fun q => ∑ i ∈ s, c i * T i q + c i * T i q
    refine ⟨ih.1.comb (h i).1 _, fun f hf => ?_⟩
    --> f : Pair → ℝ;  hf : Nice f
    --> ⊢ Integrable (fun q => f q * (fun q => ∑ i ∈ s, c i * T i q + c i * T i q) q) volume ∧ ∫ (q : Pair), kin w f … q = ∫ (q : Pair), f q * (fun q => ∑ i ∈ s, c i * T i q + c i * T i q) q
    obtain ⟨a, b⟩ := ih.2 f hf; obtain ⟨a', b'⟩ := (h i).2 f hf
    --> a : Integrable (fun q => f q * (fun q => ∑ i ∈ s, c i * T i q) q) volume
    --> b : ∫ (q : Pair), kin w f (fun q => ∑ i ∈ s, c i * φ i q) q = ∫ (q : Pair), f q * (fun q => ∑ i ∈ s, c i * T i q) q
    --> a' : Integrable (fun q => f q * T i q) volume
    --> b' : ∫ (q : Pair), kin w f (φ i) q = ∫ (q : Pair), f q * T i q
    simp only [mul_add, mul_left_comm (f _)]
    --> ⊢ Integrable (fun q => f q * ∑ i ∈ s, c i * T i q + c i * (f q * T i q)) volume ∧ … = ∫ (q : Pair), f q * ∑ i ∈ s, c i * T i q + c i * (f q * T i q)
    refine ⟨a.add (a'.const_mul _), ?_⟩
    --> ⊢ ∫ (q : Pair), kin w f (fun q => ∑ i ∈ s, c i * φ i q + c i * φ i q) q = ∫ (q : Pair), f q * ∑ i ∈ s, c i * T i q + c i * (f q * T i q)
    rw [integral_add a (a'.const_mul _), integral_const_mul, ← b, ← b', ← integral_const_mul,
      ← integral_add (hf.ikin ih.1 w) ((hf.ikin (h i).1 w).const_mul _)]
    --> ⊢ … = ∫ (a : Pair), kin w f (fun q => ∑ i ∈ s, c i * φ i q) a + c i * kin w f (φ i) a
    exact integral_congr_ae (ae_apart.mono fun q hq => by simp only [kin, ih.1.dcomb (h i).1 _ hq, Fin.sum_univ_three]; /-> q : Pair;  hq : Apart q  ⊢ (long) -/ ring)

lemma step_bound : ∃ C, ∀ t : ℝ, |t * deriv smoothTransition (t - 1)| ≤ C := by
  have := (smoothTransition.contDiff (n := 1)).continuous_deriv (by simp)
  --> this : Continuous (deriv smoothTransition)
  refine Continuous.bounded_above_of_compact_support (f := fun t : ℝ => t * deriv smoothTransition (t - 1)) (by fun_prop)
    (HasCompactSupport.intro (isCompact_Icc (a := 1) (b := 2)) fun t ht => ?_)
  --> t : ℝ;  ht : t ∉ Icc 1 2  ⊢ t * deriv smoothTransition (t - 1) = 0
  rcases lt_or_ge t 1 with h | h
  --> h : t < 1
  · have : smoothTransition =ᶠ[𝓝 (t - 1)] fun _ => 0 :=
      (gt_mem_nhds (sub_neg.2 h)).mono fun x hx => smoothTransition.zero_of_nonpos hx.le
    --> this : smoothTransition =ᶠ[𝓝 (t - 1)] fun x => 0
    simp [this.deriv_eq]
  --> h : 1 ≤ t
  · have : smoothTransition =ᶠ[𝓝 (t - 1)] fun _ => 1 :=
      (lt_mem_nhds (by simp [h] at ht; linarith : 1 < t - 1)).mono fun x hx => smoothTransition.one_of_one_le hx.le
    --> this : smoothTransition =ᶠ[𝓝 (t - 1)] fun x => 1
    simp [this.deriv_eq]

/-- Cutting off near collisions and infinity approximates a nice function by test functions. -/
lemma Nice.cutoff (hf : Nice f) : ∃ F : ℕ → Pair → ℝ, (∀ n, Test (F n)) ∧ (∀ n q, |F n q| ≤ |f q|) ∧
    (∀ v, ∃ b : Pair → ℝ, MemLp b 2 ∧ ∀ n q, Apart q → |fderiv ℝ (F n) q v| ≤ |b q|) ∧
    ∀ q, Apart q → ∀ᶠ n in atTop, F n =ᶠ[𝓝 q] f := by
  let m := term (fun _ => 1) 3
  have em : m = fun q => rr 0 q * rr 1 q * rr 2 q * exp (-per q / 2) := by
    ext q; by_cases h : per q = 0
    --> q : Pair;  h : per q = 0  ⊢ m q = rr 0 q * rr 1 q * rr 2 q * rexp (-per q / 2)
    · simp [m, term, h, le_antisymm (h ▸ rr_le 0 q) (rr_nn 0 q)]
    --> q : Pair;  h : ¬per q = 0  ⊢ m q = rr 0 q * rr 1 q * rr 2 q * rexp (-per q / 2)
    · simp only [m, term, xx, Fin.prod_univ_three, rpow_one, rpow_ofNat]; /-> ⊢ rr 0 q / per q * (rr 1 q / per q) * (rr 2 q / per q) * (per q ^ 3 * rexp (-per q / 2)) = … -/ field_simp
  have cm : Continuous m := by rw [em]; /-> ⊢ Continuous fun q => rr 0 q * rr 1 q * rr 2 q * rexp (-per q / 2) -/ fun_prop
  obtain ⟨C, C0, hC⟩ := term_decay (a := fun _ => 1) (d := 3) (by simp) (by simp)
  --> C : ℝ;  C0 : 0 < C;  hC : ∀ (q : Pair), |term (fun x => 1) 3 q| ≤ C * rexp (-(3 * per q / 8))
  obtain ⟨K, hK⟩ := step_bound
  --> K : ℝ;  hK : ∀ (t : ℝ), |t * deriv smoothTransition (t - 1)| ≤ K
  have s1 : ∀ t y : ℝ, |smoothTransition t * y| ≤ |y| := fun t y => by
    --> t y : ℝ  ⊢ |t.smoothTransition * y| ≤ |y|
    rw [abs_mul, abs_of_nonneg (smoothTransition.nonneg t)]; /-> ⊢ t.smoothTransition * |y| ≤ |y| -/ exact mul_le_of_le_one_left (abs_nonneg _) (smoothTransition.le_one t)
  have sm : ∀ n : ℕ, ContDiff ℝ (⊤ : ℕ∞) fun q => smoothTransition (n * m q - 1) * f q := fun n => by
    --> n : ℕ  ⊢ ContDiff ℝ ↑⊤ fun q => (↑n * m q - 1).smoothTransition * f q
    refine contDiff_iff_contDiffAt.2 fun q => ?_
    --> q : Pair  ⊢ ContDiffAt ℝ (↑⊤) (fun q => (↑n * m q - 1).smoothTransition * f q) q
    by_cases h : Apart q
    --> h : Apart q
    · exact (smoothTransition.contDiffAt.comp q ((contDiffAt_const.mul (term_smooth _ _ h)).sub contDiffAt_const)).mul (hf.smooth q h)
    --> h : ¬Apart q
    obtain ⟨i, hi⟩ := not_forall.1 h
    --> i : Fin 3;  hi : ¬0 < rr i q
    have z : m q = 0 := by have := le_antisymm (not_lt.1 hi) (rr_nn i q); rw [em]; /-> this : rr i q = 0  ⊢ (fun q => rr 0 q * rr 1 q * rr 2 q * rexp (-per q / 2)) q = 0 -/ fin_cases i <;> simp at this <;> simp [this]
    have c : ContinuousAt (fun q => n * m q - 1) q := by fun_prop
    exact (contDiffAt_const (c := 0)).congr_of_eventuallyEq ((c.eventually (gt_mem_nhds (a := 0) (by simp [z]))).mono fun x hx => by
      --> x : Pair;  hx : ↑n * m x - 1 < 0
      --> ⊢ (fun q => (↑n * m q - 1).smoothTransition * f q) x = (fun x => 0) x
      simp [smoothTransition.zero_of_nonpos hx.le])
  refine ⟨fun n q => smoothTransition (n * m q - 1) * f q, fun n => ⟨sm n, ?_⟩, fun n q => s1 _ _, fun v => ?_, fun q h => ?_⟩
  --> n : ℕ  ⊢ HasCompactSupport ((fun n q => (↑n * m q - 1).smoothTransition * f q) n)
  · refine HasCompactSupport.intro (isCompact_closedBall 0 (8 / 3 * (n * C))) fun q hq => ?_
    --> q : Pair;  hq : q ∉ Metric.closedBall 0 (8 / 3 * (↑n * C))
    --> ⊢ (fun n q => (↑n * m q - 1).smoothTransition * f q) n q = 0
    have : ‖q‖ ≤ per q := max_le (rr_le 0 q) (rr_le 1 q)
    simp only [mem_closedBall_zero_iff, not_le] at hq
    --> hq : 8 / 3 * (↑n * C) < ‖q‖
    have h1 : n * C * exp (-(3 * per q / 8)) ≤ 1 := by
      rw [exp_neg, ← div_eq_mul_inv, div_le_one (exp_pos _)]; /-> ⊢ ↑n * C ≤ rexp (3 * per q / 8) -/ linarith [add_one_le_exp (3 * per q / 8)]
    have h2 : n * m q ≤ _ := mul_le_mul_of_nonneg_left ((le_abs_self _).trans (hC q)) n.cast_nonneg
    --> h2 : ↑n * m q ≤ ↑n * (C * rexp (-(3 * per q / 8)))
    exact mul_eq_zero_of_left (smoothTransition.zero_of_nonpos (by linarith)) _
  --> v : Pair
  --> ⊢ ∃ b, MemLp b 2 volume ∧ ∀ (n : ℕ) (q : Pair), Apart q → |(fderiv ℝ ((fun n q => (↑n * m q - 1).smoothTransition * f q) n) q) v| ≤ |b q|
  · refine ⟨fun q => K * |p1 (fun _ => 1) 3 v q * f q| + |fderiv ℝ f q v|,
      (((ord_p1 _ _ v).l2 hf.l2).norm.const_mul K).add (hf.grad v).norm, fun n q h => le_trans ?_ (le_abs_self _)⟩
    --> n : ℕ;  q : Pair;  h : Apart q
    --> ⊢ … ≤ (fun q => K * |p1 (fun x => 1) 3 v q * f q| + |(fderiv ℝ f q) v|) q
    have h' : Apart (q + (0 : ℝ) • v) := by simpa using h
    rw [fderiv_of_along ((sm n).differentiable (by simp) q)
      (g := fun q => n * m q * deriv smoothTransition (n * m q - 1) * (p1 (fun _ => 1) 3 v q * f q) + smoothTransition (n * m q - 1) * fderiv ℝ f q v)
      (((((smoothTransition.contDiff (n := 1)).differentiable (by simp) _).hasDerivAt.comp 0
        (((der_term (fun _ => 1) 3 h').const_mul (n : ℝ)).sub_const 1)).fun_mul (along (hf.diff h'))).congr_deriv (by simp only [m, Function.comp]; ring))]
    --> ⊢ |↑n * m q * deriv smoothTransition (↑n * m q - 1) * (p1 (fun x => 1) 3 v q * f q) + (↑n * m q - 1).smoothTransition * (fderiv ℝ f q) v| ≤ …
    refine (abs_add_le _ _).trans (add_le_add ?_ (s1 _ _))
    --> ⊢ |…| ≤ K * |p1 (fun x => 1) 3 v q * f q|
    rw [abs_mul]; gcongr; /-> ⊢ |↑n * m q * deriv smoothTransition (↑n * m q - 1)| ≤ K -/ exact hK _
  --> q : Pair;  h : Apart q
  --> ⊢ ∀ᶠ (n : ℕ) in atTop, (fun n q => (↑n * m q - 1).smoothTransition * f q) n =ᶠ[𝓝 q] f
  · have p : 0 < m q := by have := h 0; have := h 1; have := h 2; rw [em]; /-> this✝¹ : 0 < rr 0 q;  this✝ : 0 < rr 1 q;  this : 0 < rr 2 q  ⊢ 0 < (fun q => rr 0 q * rr 1 q * rr 2 q * rexp (-per q / 2)) q -/ positivity
    filter_upwards [(tendsto_natCast_atTop_atTop.atTop_mul_const p).eventually_gt_atTop 2] with n hn
    --> n : ℕ;  hn : 2 < ↑n * m q  ⊢ (fun q => (↑n * m q - 1).smoothTransition * f q) =ᶠ[𝓝 q] f
    have c : ContinuousAt (fun q => n * m q) q := by fun_prop
    filter_upwards [c.eventually (lt_mem_nhds hn)] with x hx
    --> x : Pair;  hx : 2 < ↑n * m x  ⊢ (↑n * m x - 1).smoothTransition * f x = f x
    rw [smoothTransition.one_of_one_le (by linarith), one_mul]

lemma conv_mul {F G : ℕ → Pair → ℝ} {b c : Pair → ℝ} (hF : ∀ n, MemLp (F n) 2) (hG : ∀ n, MemLp (G n) 2) (hb : MemLp b 2) (hc : MemLp c 2)
    (h1 : ∀ n q, Apart q → |F n q| ≤ |b q|) (h2 : ∀ n q, Apart q → |G n q| ≤ |c q|)
    (h : ∀ q, Apart q → ∀ᶠ n in atTop, F n q * G n q = f q) :
    Tendsto (fun n => ∫ q, F n q * G n q) atTop (𝓝 (∫ q, f q)) :=
  tendsto_integral_of_dominated_convergence _ (fun n => (int_mul (hF n) (hG n)).1) (int_mul hb hc).norm
    (fun n => ae_apart.mono fun q hq => by simp only [norm_mul]; gcongr; /-> ⊢ ‖F n q‖ ≤ ‖b q‖ -/ exacts [h1 n q hq, h2 n q hq])
    (ae_apart.mono fun q hq => tendsto_nhds_of_eventually_eq (h q hq))

lemma Nice.extend (hf : Nice f) (hW : Ord 1 W) {χ : Pair → ℝ} (hχ : MemLp χ 2) {C : ℝ}
    (H : ∀ f, Test f → 0 ≤ en w W f f + C * (∫ q, χ q * f q) ^ 2) : 0 ≤ en w W f f + C * (∫ q, χ q * f q) ^ 2 := by
  obtain ⟨F, t, b, db, ev⟩ := hf.cutoff
  --> F : ℕ → Pair → ℝ;  t : ∀ (n : ℕ), Test (F n);  b : ∀ (n : ℕ) (q : Pair), |F n q| ≤ |f q|
  --> db : ∀ (v : Pair), ∃ b, MemLp b 2 volume ∧ ∀ (n : ℕ) (q : Pair), Apart q → |(fderiv ℝ (F n) q) v| ≤ |b q|
  --> ev : ∀ (q : Pair), Apart q → ∀ᶠ (n : ℕ) in atTop, F n =ᶠ[𝓝 q] f
  have e : ∀ f, Nice f → en w W f f = ∑ j : Fin 3 × Fin 3, w j.1 * (∫ q, fderiv ℝ f q (mv j.1 j.2) * fderiv ℝ f q (mv j.1 j.2)) +
      ∫ q, W q * f q * f q := fun f hf => by
    --> hf✝ : Nice f✝;  b : ∀ (n : ℕ) (q : Pair), |F n q| ≤ |f✝ q|
    --> ev : ∀ (q : Pair), Apart q → ∀ᶠ (n : ℕ) in atTop, F n =ᶠ[𝓝 q] f✝
    --> ⊢ en w W f f = (∑ j, w j.1 * ∫ (q : Pair), (fderiv ℝ f q) (mv j.1 j.2) * (fderiv ℝ f q) (mv j.1 j.2)) + ∫ (q : Pair), W q * f q * f q
    rw [en, integral_add (hf.ikin hf w) (hf.ipot hf hW)]; simp only [← integral_const_mul]
    --> ⊢ (∫ (a : Pair), kin w f f a) + ∫ (a : Pair), W a * f a * f a = (∑ x, ∫ (a : Pair), w x.1 * ((fderiv ℝ f a) (mv x.1 x.2) * (fderiv ℝ f a) (mv x.1 x.2))) + ∫ (a : Pair), W a * f a * f a
    rw [← integral_finsetSum _ fun j _ => (int_mul (hf.grad _) (hf.grad _)).const_mul _]; /-> ⊢ … = (∫ (a : Pair), ∑ i, w i.1 * ((fderiv ℝ f a) (mv i.1 i.2) * (fderiv ℝ f a) (mv i.1 i.2))) + ∫ (a : Pair), W a * f a * f a -/ simp only [Fintype.sum_prod_type, kin]
  refine ge_of_tendsto' (x := atTop) ?_ fun n => H _ (t n)
  --> ⊢ Tendsto (fun n => en w W (F n) (F n) + C * (∫ (q : Pair), χ q * F n q) ^ 2) atTop (𝓝 (en w W f f + C * (∫ (q : Pair), χ q * f q) ^ 2))
  simp only [e _ hf, e _ (t _).nice]
  --> ⊢ Tendsto (fun n => ((∑ j, w j.1 * ∫ (q : Pair), (fderiv ℝ (F n) q) (mv j.1 j.2) * (fderiv ℝ (F n) q) (mv j.1 j.2)) + ∫ (q : Pair), W q * F n q * F n q) + C * (∫ (q : Pair), χ q * F n q) ^ 2) atTop (𝓝 (((∑ j, w j.1 * ∫ (q : Pair), (fderiv ℝ f q) (mv j.1 j.2) * (fderiv ℝ f q) (mv j.1 j.2)) + ∫ (q : Pair), W q * f q * f q) + C * (∫ (q : Pair), χ q * f q) ^ 2))
  refine ((tendsto_finsetSum _ fun j _ => Tendsto.const_mul _ ?_).add ?_).add ((Tendsto.pow ?_ 2).const_mul C)
  --> j : Fin 3 × Fin 3;  x✝ : j ∈ Finset.univ  ⊢ Tendsto (fun n => …) atTop (𝓝 (∫ (q : Pair), …))
  · obtain ⟨c, hc, h⟩ := db (mv j.1 j.2)
    --> c : Pair → ℝ;  hc : MemLp c 2 volume
    --> h : ∀ (n : ℕ) (q : Pair), Apart q → |(fderiv ℝ (F n) q) (mv j.1 j.2)| ≤ |c q|
    exact conv_mul (fun n => (t n).nice.grad _) (fun n => (t n).nice.grad _) hc hc h h fun q h => (ev q h).mono fun n e => by rw [e.fderiv_eq]
  --> ⊢ Tendsto (fun n => ∫ (q : Pair), W q * F n q * F n q) atTop (𝓝 (∫ (q : Pair), W q * f q * f q))
  · exact conv_mul (fun n => hW.l2 (t n).nice.l2) (fun n => (t n).nice.mem) (hW.l2 hf.l2) hf.mem
      (fun n q _ => by simp only [abs_mul]; gcongr _ * ?_; exact b n q) (fun n q _ => b n q) fun q h => (ev q h).mono fun n e => by rw [e.eq_of_nhds]
  --> ⊢ Tendsto (fun n => ∫ (q : Pair), χ q * F n q) atTop (𝓝 (∫ (q : Pair), χ q * f q))
  · exact conv_mul (fun _ => hχ) (fun n => (t n).nice.mem) hχ hf.mem (fun _ _ _ => le_rfl) (fun n q _ => b n q)
      fun q h => (ev q h).mono fun n e => by rw [e.eq_of_nhds]

lemma Good.en (h : Good w φ T) (hW : Ord 1 W) (hf : Nice f) :
    Integrable (fun q => f q * (T q + W q * φ q)) ∧ en w W f φ = ∫ q, f q * (T q + W q * φ q) := by
  obtain ⟨a, b⟩ := h.2 f hf
  --> a : Integrable (fun q => f q * T q) volume;  b : ∫ (q : Pair), kin w f φ q = ∫ (q : Pair), f q * T q
  have c := hf.ipot h.1 hW
  --> c : Integrable (fun q => W q * f q * φ q) volume
  simp only [show ∀ q, f q * (T q + W q * φ q) = f q * T q + W q * f q * φ q from fun q => by ring]
  --> ⊢ Integrable (fun q => f q * T q + W q * f q * φ q) volume ∧ HP.en w W f φ = ∫ (q : Pair), f q * T q + W q * f q * φ q
  exact ⟨a.add c, by rw [HP.en, integral_add a c, integral_add (hf.ikin h.1 w) c, b]⟩

theorem variational (h : Good w φ T) (hW : Ord 1 W) (H : ∀ f, Test f → 0 ≤ en w W f f) : 0 ≤ ∫ q, φ q * (T q + W q * φ q) := by
  rw [← (h.en hW h.1).2]
  --> ⊢ 0 ≤ en w W φ φ
  simpa using h.1.extend (w := w) (C := 0) hW h.1.mem (by simpa using H)

/-- Temple's inequality, with the residual measured against the gap `η coul`. -/
theorem temple {η β : ℝ} {ρ : Pair → ℝ} (h : Good w φ T) (hW : Ord 1 W) (η0 : 0 < η) (G : Gap w (fun q => W q - η * coul q) β)
    (iρ : Integrable ρ) (hρ : ∀ q, Apart q → (T q + W q * φ q) ^ 2 ≤ η * coul q * ρ q)
    (H : ∫ q, ρ q < ∫ q, φ q * (T q + W q * φ q)) (ψ : Pair → ℝ) (hψ : Test ψ) : 0 ≤ en w W ψ ψ := by
  obtain ⟨χ, C, hχ, G⟩ := G
  --> χ : Pair → ℝ;  C : ℝ;  hχ : MemLp χ 2 volume
  --> G : ∀ (f : Pair → ℝ), Test f → 0 ≤ en w (fun q => W q - η * coul q) f f + β * C * (∫ (q : Pair), χ q * f q) ^ 2
  have key : ∀ f, Nice f → ∫ q, χ q * f q = 0 → ∀ t : ℝ,
      0 ≤ en w W f f - 2 * t * (∫ q, f q * (T q + W q * φ q)) + t ^ 2 * ∫ q, ρ q := fun f hf z t => by
    --> f : Pair → ℝ;  hf : Nice f;  z : ∫ (q : Pair), χ q * f q = 0;  t : ℝ
    --> ⊢ 0 ≤ (en w W f f - 2 * t * ∫ (q : Pair), f q * (T q + W q * φ q)) + t ^ 2 * ∫ (q : Pair), ρ q
    have o := hW.sub (ord_coul.smul η)
    --> o : Ord 1 fun q => W q - η * coul q
    have g := hf.extend o hχ G
    --> g : 0 ≤ en w (fun q => W q - η * coul q) f f + β * C * (∫ (q : Pair), χ q * f q) ^ 2
    have a := hf.ien hf w hW
    --> a : Integrable (fun q => kin w f f q + W q * f q * f q) volume
    have b := (h.en hW hf).1.const_mul (2 * t)
    --> b : Integrable (fun x => 2 * t * (f x * (T x + W x * φ x))) volume
    have c := iρ.const_mul (t ^ 2)
    --> c : Integrable (fun x => t ^ 2 * ρ x) volume
    have := integral_mono_ae (hf.ien hf w o) ((a.sub b).add c) (ae_apart.mono fun q hq => by
      --> q : Pair;  hq : Apart q
      --> ⊢ (fun q => kin w f f q + (W q - η * coul q) * f q * f q) q ≤ (((fun q => kin w f f q + W q * f q * f q) - fun x => 2 * t * (f x * (T x + W x * φ x))) + fun x => t ^ 2 * ρ x) q
      have u : 0 < η * coul q := mul_pos η0 ((inv_pos.2 (hq 0)).trans_le (inv_le_coul 0 q))
      refine le_of_mul_le_mul_left ?_ u
      --> ⊢ η * coul q * … ≤ η * coul q * …
      simp only [Pi.add_apply, Pi.sub_apply]
      --> ⊢ η * coul q * (kin w f f q + (W q - η * coul q) * f q * f q) ≤ η * coul q * (kin w f f q + W q * f q * f q - 2 * t * (f q * (T q + W q * φ q)) + t ^ 2 * ρ q)
      linear_combination t ^ 2 * hρ q hq + sq_nonneg (η * coul q * f q - t * (T q + W q * φ q)))
    --> this : ∫ (x : Pair), kin w f f x + (W x - η * coul x) * f x * f x ≤ ∫ (x : Pair), (((fun q => kin w f f q + W q * f q * f q) - fun x => 2 * t * (f x * (T x + W x * φ x))) + fun x => t ^ 2 * ρ x) x
    rw [integral_add' (a.sub b) c, integral_sub' a b, integral_const_mul, integral_const_mul] at this
    --> this : … ≤ ((∫ (a : Pair), kin w f f a + W a * f a * f a) - 2 * t * ∫ (a : Pair), f a * (T a + W a * φ a)) + t ^ 2 * ∫ (a : Pair), ρ a
    rw [z] at g; unfold en at g ⊢; /-> g : 0 ≤ (∫ (q : Pair), kin w f f q + (fun q => W q - η * coul q) q * f q * f q) + β * C * 0 ^ 2  ⊢ 0 ≤ ((∫ (q : Pair), kin w f f q + W q * f q * f q) - …) + t ^ 2 * ∫ (q : Pair), ρ q -/ linarith
  have N := hψ.nice
  --> N : Nice ψ
  by_cases z : ∫ q, χ q * φ q = 0
  --> z : ∫ (q : Pair), χ q * φ q = 0
  · linarith [key φ h.1 z 1, (h.en hW h.1).2]
  --> z : ¬∫ (q : Pair), χ q * φ q = 0
  obtain ⟨t, ht⟩ : ∃ t : ℝ, (∫ q, χ q * ψ q) + t * ∫ q, χ q * φ q = 0 := ⟨-(∫ q, χ q * ψ q) / ∫ q, χ q * φ q, by field_simp; /-> ⊢ (∫ (q : Pair), χ q * ψ q) * (1 + -1) = 0 -/ ring⟩
  have k := key _ (N.comb h.1 t) (by
    --> ⊢ ∫ (q : Pair), χ q * (ψ q + t * φ q) = 0
    simp only [mul_add, mul_left_comm _ t]
    --> ⊢ ∫ (q : Pair), χ q * ψ q + t * (χ q * φ q) = 0
    rwa [integral_add (int_mul hχ N.mem) ((int_mul hχ h.1.mem).const_mul t), integral_const_mul]) t
  --> k : 0 ≤ ((en w W (fun q => ψ q + t * φ q) fun q => ψ q + t * φ q) - 2 * t * ∫ (q : Pair), (ψ q + t * φ q) * (T q + W q * φ q)) + t ^ 2 * ∫ (q : Pair), ρ q
  have e : en w W (fun q => ψ q + t * φ q) (fun q => ψ q + t * φ q) = en w W ψ ψ + 2 * t * en w W ψ φ + t ^ 2 * en w W φ φ := by
    have a := N.ien N w hW
    --> a : Integrable (fun q => kin w ψ ψ q + W q * ψ q * ψ q) volume
    have b := (N.ien h.1 w hW).const_mul (2 * t)
    --> b : Integrable (fun x => 2 * t * (kin w ψ φ x + W x * ψ x * φ x)) volume
    simp only [en, ← integral_const_mul]
    --> ⊢ ∫ (q : Pair), kin w (fun q => ψ q + t * φ q) (fun q => ψ q + t * φ q) q + W q * (ψ q + t * φ q) * (ψ q + t * φ q) = ((∫ (q : Pair), kin w ψ ψ q + W q * ψ q * ψ q) + ∫ (a : Pair), 2 * t * (kin w ψ φ a + W a * ψ a * φ a)) + ∫ (a : Pair), t ^ 2 * (kin w φ φ a + W a * φ a * φ a)
    rw [← integral_add' a b, ← integral_add' (a.add b) ((h.1.ien h.1 w hW).const_mul _)]
    --> ⊢ … = ∫ (a : Pair), (((fun q => kin w ψ ψ q + W q * ψ q * ψ q) + fun x => 2 * t * (kin w ψ φ x + W x * ψ x * φ x)) + fun x => t ^ 2 * (kin w φ φ x + W x * φ x * φ x)) a
    exact integral_congr_ae (ae_apart.mono fun q hq => by simp only [Pi.add_apply, kin, N.dcomb h.1 _ hq, Fin.sum_univ_three]; ring)
  simp only [add_mul, mul_assoc t] at k
  --> k : 0 ≤ (… - 2 * t * ∫ (q : Pair), ψ q * (T q + W q * φ q) + t * (φ q * (T q + W q * φ q))) + t ^ 2 * ∫ (q : Pair), ρ q
  rw [e, integral_add (h.en hW N).1 ((h.en hW h.1).1.const_mul t), integral_const_mul, (h.en hW N).2, (h.en hW h.1).2] at k
  --> k : 0 ≤ ((en w W ψ ψ + 2 * t * ∫ (q : Pair), ψ q * (T q + W q * φ q)) + t ^ 2 * ∫ (q : Pair), φ q * (T q + W q * φ q)) - 2 * t * ((∫ (a : Pair), ψ a * (T a + W a * φ a)) + t * ∫ (a : Pair), φ a * (T a + W a * φ a)) + t ^ 2 * ∫ (q : Pair), ρ q
  nlinarith [sq_nonneg t]

end HP
end

/-! # The kinetic energy of a term, in the perimeter and the relative distances -/
noncomputable section
namespace HP
open Real

/-- One particle's share of the factor of `R / S²`, `R' / S` or `R''`, for the sides `x` and `y` that meet at it. -/
def share (t : ℕ) (n a b x y z : ℝ) : ℝ :=
  let g := (1 - 2 * z) / (x * y)
  let P := 2 / x + 2 / y + g * (a / x + b / y)
  if t = 0 then n * P - n * (n + 1) * g - (a * (a + 1) / x ^ 2 + b * (b + 1) / y ^ 2 + (g - 2) * a * b / (x * y))
  else if t = 1 then 2 * n * g - P else -g

def angK (t : ℕ) (w0 w1 w2 a b c x y z : ℝ) : ℝ :=
  if t < 3 then w0 * share t (a + b + c) b c y z x + w1 * share t (a + b + c) a c x z y + w2 * share t (a + b + c) a b x y z
  else if t = 3 then 1 else 1 / (x * y * z)

lemma xx_sum {q} (h : Apart q) : xx 2 q = 1 - xx 0 q - xx 1 q := by
  have := h.per; unfold xx; field_simp; rw [per, Fin.sum_univ_three]; /-> this : 0 < per q  ⊢ rr 2 q = rr 0 q + rr 1 q + rr 2 q - rr 0 q - rr 1 q -/ ring

lemma sum_dirs (a : Fin 3 → ℝ) (d : ℝ) (q : Pair) (v : Fin 3 → Pair) :
    ∑ k, (p1 a d (v k) q * p1 a d (v k) q + p2 a d (v k) q) =
    ∑ i, (∑ l, (gg a d i q * gg a d l q - (d - ∑ i, a i) / per q ^ 2) * ∑ k, dr i (v k) q * dr l (v k) q
      - (a i / rr i q ^ 2 + gg a d i q / rr i q) * ∑ k, dr i (v k) q * dr i (v k) q + gg a d i q / rr i q * ∑ k, rr i (v k) ^ 2) := by
  simp only [p1, p2]; generalize d - ∑ i, a i = e
  --> e : ℝ
  --> ⊢ ∑ k, ((∑ i, gg a d i q * dr i (v k) q) * ∑ i, gg a d i q * dr i (v k) q + ∑ i, ((-a i * ((rr i q)⁻¹ * (rr i q)⁻¹ * dr i (v k) q) - e * ((per q)⁻¹ * (per q)⁻¹ * ∑ i, dr i (v k) q)) * dr i (v k) q + gg a d i q * ((rr i q)⁻¹ * (rr i (v k) ^ 2 - dr i (v k) q * dr i (v k) q)))) = ∑ i, (∑ l, (gg a d i q * gg a d l q - e / per q ^ 2) * ∑ k, dr i (v k) q * dr l (v k) q - … + …)
  simp only [Fin.sum_univ_three]; ring

lemma localKin_eq (w a : Fin 3 → ℝ) (d : ℝ) {q : Pair} (h : Apart q) : localKin w a d q =
    angK 0 (w 0) (w 1) (w 2) (a 0) (a 1) (a 2) (xx 0 q) (xx 1 q) (xx 2 q) * (1 / per q ^ 2) +
    angK 1 (w 0) (w 1) (w 2) (a 0) (a 1) (a 2) (xx 0 q) (xx 1 q) (xx 2 q) * ((d - per q / 2) / per q ^ 2) +
    angK 2 (w 0) (w 1) (w 2) (a 0) (a 1) (a 2) (xx 0 q) (xx 1 q) (xx 2 q) * ((d * (d - 1) - d * per q + per q ^ 2 / 4) / per q ^ 2) := by
  let sg : Fin 3 → Fin 3 → ℝ := ![![0, 1, 1], ![1, 0, 1], ![-1, 1, 0]]
  have s : ∀ i j k, side i (mv j k) = sg i j • ax k := fun i j k => by fin_cases i <;> fin_cases j <;> simp [side, mv, sg]
  let A := rr 0 q ^ 2; let B := rr 1 q ^ 2; let C := rr 2 q ^ 2
  let G : Fin 3 → Fin 3 → ℝ := ![![A, (A + B - C) / 2, (A + C - B) / 2], ![(A + B - C) / 2, B, (A - B - C) / 2], ![(A + C - B) / 2, (A - B - C) / 2, C]]
  have g : ∀ i l, G i l = ∑ k, side i q k * side l q k := fun i l => by
    --> i l : Fin 3  ⊢ G i l = ∑ k, ((side i) q).ofLp k * ((side l) q).ofLp k
    fin_cases i <;> fin_cases l <;> simp [G, A, B, C, rr, normsq, side, Fin.sum_univ_three] <;> ring
  have n : ∀ i l j, ∑ k, dr i (mv j k) q * dr l (mv j k) q = sg i j * sg l j * G i l / (rr i q * rr l q) := fun i l j => by
    --> i l j : Fin 3  ⊢ ∑ k, dr i (mv j k) q * dr l (mv j k) q = sg i j * sg l j * G i l / (rr i q * rr l q)
    simp only [g, dr, s, inner_smul_right, inner_ax, Fin.sum_univ_three]; /-> ⊢ sg i j * ((side i) q).ofLp 0 / rr i q * (sg l j * ((side l) q).ofLp 0 / rr l q) + sg i j * ((side i) q).ofLp 1 / rr i q * (sg l j * ((side l) q).ofLp 1 / rr l q) + sg i j * ((side i) q).ofLp 2 / rr i q * (sg l j * ((side l) q).ofLp 2 / rr l q) = sg i j * sg l j * (((side i) q).ofLp 0 * ((side l) q).ofLp 0 + ((side i) q).ofLp 1 * ((side l) q).ofLp 1 + ((side i) q).ofLp 2 * ((side l) q).ofLp 2) / (rr i q * rr l q) -/ ring
  have r : ∀ i j, ∑ k, rr i (mv j k) ^ 2 = 3 * sg i j ^ 2 := fun i j => by simp [rr, s, norm_smul, norm_ax]
  simp only [localKin, ← Finset.mul_sum, sum_dirs, n, r]
  --> ⊢ ∑ x, -w x * ∑ x_1, (∑ x_2, (gg a d x_1 q * gg a d x_2 q - (d - ∑ i, a i) / per q ^ 2) * (sg x_1 x * sg x_2 x * G x_1 x_2 / (rr x_1 q * rr x_2 q)) - (a x_1 / rr x_1 q ^ 2 + gg a d x_1 q / rr x_1 q) * (sg x_1 x * sg x_1 x * G x_1 x_1 / (rr x_1 q * rr x_1 q)) + gg a d x_1 q / rr x_1 q * (3 * sg x_1 x ^ 2)) = …
  have := h 0; have := h 1; have := h 2
  --> this✝¹ : 0 < rr 0 q;  this✝ : 0 < rr 1 q;  this : 0 < rr 2 q
  simp only [Fin.sum_univ_three, sg, G, A, B, C, Matrix.cons_val, angK, share, gg, xx, per]
  norm_num; field_simp; ring

lemma coul_lower {q} (h : Apart q) : 1 ≤ 4 * coul q * (per q * (xx 0 q * xx 1 q * xx 2 q)) := by
  have := h 0; have := h 1; have := h 2
  --> this✝¹ : 0 < rr 0 q;  this✝ : 0 < rr 1 q;  this : 0 < rr 2 q
  have a : 0 ≤ rr 0 q + rr 1 q - rr 2 q := sub_nonneg.2 (norm_sub_le q.1 q.2)
  have b : 0 ≤ rr 1 q + rr 2 q - rr 0 q := sub_nonneg.2 (norm_le_insert' q.1 q.2)
  have c : 0 ≤ rr 0 q + rr 2 q - rr 1 q := sub_nonneg.2 (norm_le_insert q.1 q.2)
  simp only [coul, xx, per, Fin.sum_univ_three]; field_simp
  --> ⊢ (rr 0 q + rr 1 q + rr 2 q) ^ 2 ≤ 4 * ((rr 1 q + rr 0 q) * rr 2 q + rr 0 q * rr 1 q)
  nlinarith [mul_nonneg a b, mul_nonneg a c, mul_nonneg b c]

end HP
end

/-! # Integrals of powers of the three distances -/
noncomputable section
namespace HP
open Real Set Filter Topology
open scoped ENNReal
open ENNReal (ofReal)

lemma subst_pos {f f' : ℝ → ℝ} (g : ℝ → ℝ≥0∞) (hf : ∀ x, HasDerivAt f (f' x) x) (inj : InjOn f (Ioi 0))
    (sur : ∀ y, g y ≠ 0 → ∃ x, 0 < x ∧ f x = y) : ∫⁻ y, g y = ∫⁻ x in Ioi 0, ofReal |f' x| * g (f x) := by
  rw [← lintegral_image_eq_lintegral_abs_deriv_mul measurableSet_Ioi (fun x _ => (hf x).hasDerivWithinAt) inj]
  --> ⊢ ∫⁻ (y : ℝ), g y = ∫⁻ (x : ℝ) in f '' Ioi 0, g x
  exact (setLIntegral_eq_of_support_subset sur).symm

/-- The indicator of `a < b`. -/
def lt01 (a b : ℝ) : ℝ≥0∞ := if a < b then 1 else 0
@[fun_prop] lemma lt01_meas {α : Type*} [MeasurableSpace α] {f g : α → ℝ} (hf : Measurable f) (hg : Measurable g) :
    Measurable fun x => lt01 (f x) (g x) := Measurable.ite (measurableSet_lt hf hg) measurable_const measurable_const

lemma pos_congr {f g : ℝ → ℝ≥0∞} (h : ∀ x, 0 < x → f x = g x) : ∫⁻ x in Ioi 0, f x = ∫⁻ x in Ioi 0, g x :=
  setLIntegral_congr_fun measurableSet_Ioi h

lemma pull {μ : Measure ℝ} (c : ℝ) (f : ℝ → ℝ≥0∞) : ofReal c * ∫⁻ x, f x ∂μ = ∫⁻ x, ofReal c * f x ∂μ :=
  (lintegral_const_mul' _ _ ENNReal.ofReal_ne_top).symm

lemma axial (K : ℝ × ℝ → ℝ≥0∞) (hK : Measurable K) {u : Space} (hu : ‖u‖ = 1) :
    ∫⁻ y : Space, K (inner ℝ y u, ‖y‖) = ∫⁻ b in Ioi 0, ofReal (2 * π * b) * ∫⁻ t, lt01 |t| b * K (t, b) := by
  obtain ⟨R, hR⟩ : ∃ R : Space ≃ₗᵢ[ℝ] Space, R (ax 0) = u := ⟨_, Submodule.reflection_sub ((norm_ax 0).trans hu.symm)⟩
  rw [← R.measurePreserving.lintegral_comp (by fun_prop), ← hR]
  --> ⊢ ∫⁻ (a : Space), K (inner ℝ (R a) (R (ax 0)), ‖R a‖) ∂volume = …
  simp only [R.inner_map_map, R.norm_map, inner_ax]
  --> ⊢ ∫⁻ (a : Space), K (a.ofLp 0, ‖a‖) ∂volume = …
  have mp := (((MeasurePreserving.id (volume : Measure ℝ)).prod (volume_preserving_finTwoArrow ℝ)).comp
    (volume_preserving_piFinSuccAbove (fun _ : Fin 3 => ℝ) 0)).comp (PiLp.volume_preserving_ofLp (Fin 3))
  --> mp : MeasurePreserving ((Prod.map id ⇑MeasurableEquiv.finTwoArrow ∘ ⇑(MeasurableEquiv.piFinSuccAbove (fun x => ℝ) 0)) ∘ WithLp.ofLp) volume (volume.prod volume)
  have := mp.lintegral_comp (f := fun z => K (z.1, √(z.1 ^ 2 + (z.2.1 ^ 2 + z.2.2 ^ 2)))) (by fun_prop)
  refine (Eq.trans (lintegral_congr fun y => ?_) this).trans ?_
  --> y : WithLp 2 (Fin 3 → ℝ)  ⊢ (long)
  · rw [← sqrt_sq (norm_nonneg y), normsq, Fin.sum_univ_three, add_assoc]; rfl
  --> ⊢ ∫⁻ (b : ℝ × ℝ × ℝ), K (b.1, √(b.1 ^ 2 + (b.2.1 ^ 2 + b.2.2 ^ 2))) ∂volume.prod volume = …
  simp only [pull]
  --> ⊢ … = ∫⁻ (b : ℝ) in Ioi 0, ∫⁻ (x : ℝ), ofReal (2 * π * b) * (lt01 |x| b * K (x, b)) ∂volume
  rw [lintegral_prod _ (by fun_prop), lintegral_lintegral_swap (μ := volume.restrict (Ioi 0)) (by fun_prop)]
  --> ⊢ ∫⁻ (x : ℝ) (y : ℝ × ℝ), K ((x, y).1, √((x, y).1 ^ 2 + ((x, y).2.1 ^ 2 + (x, y).2.2 ^ 2))) = ∫⁻ (y : ℝ), ∫⁻ (x : ℝ) in Ioi 0, ofReal (2 * π * x) * (lt01 |y| x * K (y, x)) ∂volume
  refine lintegral_congr fun t => ?_
  --> t : ℝ
  --> ⊢ ∫⁻ (y : ℝ × ℝ), K ((t, y).1, √((t, y).1 ^ 2 + ((t, y).2.1 ^ 2 + (t, y).2.2 ^ 2))) = ∫⁻ (x : ℝ) in Ioi 0, ofReal (2 * π * x) * (lt01 |t| x * K (t, x))
  rw [← lintegral_comp_polarCoord_symm, polarCoord_target, Measure.volume_eq_prod, ← Measure.prod_restrict]
  --> ⊢ ∫⁻ (p : ℝ × ℝ), ofReal p.1 • K ((t, ↑polarCoord.symm p).1, √((t, ↑polarCoord.symm p).1 ^ 2 + ((t, ↑polarCoord.symm p).2.1 ^ 2 + (t, ↑polarCoord.symm p).2.2 ^ 2))) ∂(volume.restrict (Ioi 0)).prod (volume.restrict (Ioo (-π) π)) = …
  simp only [polarCoord_symm_apply, mul_pow, ← mul_add, cos_sq_add_sin_sq, mul_one, smul_eq_mul]
  --> ⊢ ∫⁻ (p : ℝ × ℝ), ofReal p.1 * K (t, √(t ^ 2 + p.1 ^ 2)) ∂… = …
  rw [lintegral_prod _ (by fun_prop)]
  --> ⊢ ∫⁻ (x : ℝ) in Ioi 0, ∫⁻ (y : ℝ) in Ioo (-π) π, ofReal (x, y).1 * K (t, √(t ^ 2 + (x, y).1 ^ 2)) = …
  let g := fun B => ofReal π * (lt01 (t ^ 2) B * K (t, √B))
  have nz : ∀ B, g B ≠ 0 → t ^ 2 < B := fun B h => by by_contra h'; /-> B : ℝ;  h : g B ≠ 0;  h' : ¬t ^ 2 < B  ⊢ False -/ simp [g, lt01, h'] at h
  have a := subst_pos g (fun x => (hasDerivAt_pow 2 x).const_add (t ^ 2))
    (fun x hx y hy h => (sq_eq_sq₀ (le_of_lt hx) (le_of_lt hy)).1 (add_left_cancel h))
    fun B h => ⟨√(B - t ^ 2), sqrt_pos.2 (sub_pos.2 (nz B h)), by rw [sq_sqrt (sub_pos.2 (nz B h)).le]; /-> B : ℝ;  h : g B ≠ 0  ⊢ t ^ 2 + (B - t ^ 2) = B -/ ring⟩
  --> a : ∫⁻ (y : ℝ), g y = ∫⁻ (x : ℝ) in Ioi 0, ofReal |↑2 * x ^ (2 - 1)| * g (t ^ 2 + x ^ 2)
  have b := subst_pos g (fun x => hasDerivAt_pow 2 x) (fun x hx y hy h => (sq_eq_sq₀ (le_of_lt hx) (le_of_lt hy)).1 h)
    fun B h => have p := (sq_nonneg t).trans_lt (nz B h); ⟨√B, sqrt_pos.2 p, sq_sqrt p.le⟩
  --> b : ∫⁻ (y : ℝ), g y = ∫⁻ (x : ℝ) in Ioi 0, ofReal |↑2 * x ^ (2 - 1)| * g (x ^ 2)
  refine ((pos_congr fun r hr => ?_).trans (a.symm.trans b)).trans (pos_congr fun r hr => ?_)
  --> r : ℝ;  hr : 0 < r
  --> ⊢ ∫⁻ (y : ℝ) in Ioo (-π) π, ofReal (r, y).1 * K (t, √(t ^ 2 + (r, y).1 ^ 2)) = ofReal |↑2 * r ^ (2 - 1)| * g (t ^ 2 + r ^ 2)
  · simp [g, lt01, hr, abs_of_pos hr, ENNReal.ofReal_mul, ← two_mul]; /-> ⊢ ofReal r * K (t, √(t ^ 2 + r ^ 2)) * (2 * ofReal π) = 2 * ofReal r * (ofReal π * K (t, √(t ^ 2 + r ^ 2))) -/ ring
  --> r : ℝ;  hr : 0 < r
  --> ⊢ ofReal |↑2 * r ^ (2 - 1)| * g (r ^ 2) = ofReal (2 * π * r) * (lt01 |t| r * K (t, r))
  · simp only [g, lt01, sq_lt_sq, abs_of_pos hr, sqrt_sq hr.le, ← mul_assoc]; congr 2
    --> ⊢ ofReal |↑2 * r ^ (2 - 1)| * ofReal π = ofReal (2 * π * r)
    rw [← ENNReal.ofReal_mul (abs_nonneg _), abs_of_pos (by positivity)]; congr 1; simp; /-> ⊢ 2 * r * π = 2 * π * r -/ ring

def oct (F : ℝ → ℝ → ℝ → ℝ≥0∞) : ℝ≥0∞ := ∫⁻ a in Ioi 0, ∫⁻ b in Ioi 0, ∫⁻ c in Ioi 0, F a b c
def tri01 (a b c : ℝ) : ℝ≥0∞ := if a < b + c ∧ b < a + c ∧ c < a + b then 1 else 0

lemma to_sides (F : ℝ × ℝ × ℝ → ℝ≥0∞) (hF : Measurable F) : ∫⁻ q : Pair, F (rr 0 q, rr 1 q, rr 2 q) =
    oct fun a b c => tri01 a b c * (ofReal (8 * π ^ 2 * (a * b * c)) * F (a, b, c)) := by
  let G := fun a : ℝ => ∫⁻ b in Ioi 0, ofReal (2 * π * b) * ∫⁻ t, lt01 |t| b * F (a, b, √(a ^ 2 + b ^ 2 - 2 * a * t))
  have hG : Measurable G := Measurable.lintegral_prod_right (Measurable.mul (by fun_prop) (Measurable.lintegral_prod_right (by fun_prop)))
  rw [Measure.volume_eq_prod, lintegral_prod _ (by fun_prop)]
  --> ⊢ ∫⁻ (x : Space) (y : Space), F (rr 0 (x, y), rr 1 (x, y), rr 2 (x, y)) = …
  refine (Eq.trans (lintegral_congr_ae ?_) (axial (fun z => G z.2) (by fun_prop) (norm_ax 0))).trans (pos_congr fun a ha => ?_)
  --> ⊢ (fun x => ∫⁻ (y : Space), …) =ᵐ[volume] fun a => G (inner ℝ a (ax 0), ‖a‖).2
  · filter_upwards [volume.ae_ne (0 : Space)] with x hx
    --> x : Space;  hx : x ≠ 0  ⊢ ∫⁻ (y : Space), F (rr 0 (x, y), rr 1 (x, y), rr 2 (x, y)) = G ‖x‖
    have := norm_pos_iff.2 hx
    --> this : 0 < ‖x‖
    refine Eq.trans (lintegral_congr fun y => ?_) (axial (fun z => F (‖x‖, z.2, √(‖x‖ ^ 2 + z.2 ^ 2 - 2 * ‖x‖ * z.1))) (by fun_prop)
      (u := ‖x‖⁻¹ • x) (by simp [norm_smul, hx]))
    --> y : Space
    --> ⊢ … = F (‖x‖, (inner ℝ y (‖x‖⁻¹ • x), ‖y‖).2, √(‖x‖ ^ 2 + (inner ℝ y (‖x‖⁻¹ • x), ‖y‖).2 ^ 2 - 2 * ‖x‖ * (inner ℝ y (‖x‖⁻¹ • x), ‖y‖).1))
    show F (‖x‖, ‖y‖, ‖x - y‖) = _
    --> ⊢ F (‖x‖, ‖y‖, ‖x - y‖) = …
    rw [← sqrt_sq (norm_nonneg (x - y)), norm_sub_sq_real, inner_smul_right, real_inner_comm]; congr 4; field_simp; /-> ⊢ ‖x‖ ^ 2 - 2 * inner ℝ y x + ‖y‖ ^ 2 = ‖x‖ ^ 2 + ‖y‖ ^ 2 - 2 * inner ℝ y x -/ ring
  --> a : ℝ;  ha : 0 < a
  --> ⊢ ofReal (2 * π * a) * ∫⁻ (t : ℝ), lt01 |t| a * G (t, a).2 = ∫⁻ (b : ℝ) (c : ℝ) in Ioi 0, (fun a b c => …) a b c
  have e : ∫⁻ t, lt01 |t| a * G a = ofReal (2 * a) * G a := by
    rw [lintegral_congr (g := (Ioo (-a) a).indicator fun _ => G a) fun t => by simp [lt01, abs_lt, indicator],
      lintegral_indicator_const measurableSet_Ioo, volume_Ioo, mul_comm]; congr 2; /-> ⊢ a - -a = 2 * a -/ ring
  simp only [e]; simp only [G]; rw [pull, pull]
  --> ⊢ ∫⁻ (x : ℝ) in Ioi 0, ofReal (2 * π * a) * (ofReal (2 * a) * (ofReal (2 * π * x) * ∫⁻ (t : ℝ), lt01 |t| x * F (a, x, √(a ^ 2 + x ^ 2 - 2 * a * t)))) ∂volume = ∫⁻ (b : ℝ) (c : ℝ) in Ioi 0, …
  refine pos_congr fun b hb => ?_
  --> b : ℝ;  hb : 0 < b
  --> ⊢ ofReal (2 * π * a) * (ofReal (2 * a) * (ofReal (2 * π * b) * ∫⁻ (t : ℝ), lt01 |t| b * F (a, b, √(a ^ 2 + b ^ 2 - 2 * a * t)))) = ∫⁻ (c : ℝ) in Ioi 0, …
  rw [subst_pos (f := fun c => (a ^ 2 + b ^ 2 - c ^ 2) / (2 * a)) _ (fun c => ((hasDerivAt_pow 2 c).const_sub _).div_const _)
    (fun x hx y hy h => (sq_eq_sq₀ (le_of_lt hx) (le_of_lt hy)).1 (by simpa [ha.ne'] using h)) (fun t h => by
      --> t : ℝ;  h : lt01 |t| b * F (a, b, √(a ^ 2 + b ^ 2 - 2 * a * t)) ≠ 0
      --> ⊢ ∃ x, 0 < x ∧ (a ^ 2 + b ^ 2 - x ^ 2) / (2 * a) = t
      have : |t| < b := by by_contra h'; /-> h' : ¬|t| < b  ⊢ False -/ simp [lt01, h'] at h
      have p : 0 < a ^ 2 + b ^ 2 - 2 * a * t := by nlinarith [le_abs_self t, sq_nonneg (a - b)]
      exact ⟨_, sqrt_pos.2 p, by rw [sq_sqrt p.le]; field_simp; /-> ⊢ a ^ 2 + b ^ 2 - (a ^ 2 + b ^ 2 - a * 2 * t) = a * 2 * t -/ ring⟩)]
  --> ⊢ ofReal (2 * π * a) * (ofReal (2 * a) * (ofReal (2 * π * b) * ∫⁻ (x : ℝ) in Ioi 0, ofReal |-(↑2 * x ^ (2 - 1)) / (2 * a)| * (lt01 |(a ^ 2 + b ^ 2 - x ^ 2) / (2 * a)| b * F (a, b, √(a ^ 2 + b ^ 2 - 2 * a * ((a ^ 2 + b ^ 2 - x ^ 2) / (2 * a))))))) = …
  simp only [pull]
  --> ⊢ ∫⁻ (x : ℝ) in Ioi 0, ofReal (2 * π * a) * (ofReal (2 * a) * (ofReal (2 * π * b) * (… * …))) ∂volume = …
  refine pos_congr fun c hc => ?_
  --> c : ℝ;  hc : 0 < c
  --> ⊢ ofReal (2 * π * a) * (ofReal (2 * a) * (ofReal (2 * π * b) * (ofReal |-(↑2 * c ^ (2 - 1)) / (2 * a)| * (lt01 |(a ^ 2 + b ^ 2 - c ^ 2) / (2 * a)| b * F (a, b, √(a ^ 2 + b ^ 2 - 2 * a * ((a ^ 2 + b ^ 2 - c ^ 2) / (2 * a)))))))) = …
  have e1 : lt01 |(a ^ 2 + b ^ 2 - c ^ 2) / (2 * a)| b = tri01 a b c := by
    refine if_congr ?_ rfl rfl
    --> ⊢ |(a ^ 2 + b ^ 2 - c ^ 2) / (2 * a)| < b ↔ a < b + c ∧ b < a + c ∧ c < a + b
    rw [abs_lt, lt_div_iff₀ (by positivity), div_lt_iff₀ (by positivity)]
    --> ⊢ -b * (2 * a) < a ^ 2 + b ^ 2 - c ^ 2 ∧ a ^ 2 + b ^ 2 - c ^ 2 < b * (2 * a) ↔ a < b + c ∧ b < a + c ∧ c < a + b
    exact ⟨fun ⟨h, h'⟩ => ⟨by by_contra! k; nlinarith, by by_contra! k; nlinarith, by by_contra! k; /-> x✝ : -b * (2 * a) < a ^ 2 + b ^ 2 - c ^ 2 ∧ a ^ 2 + b ^ 2 - c ^ 2 < b * (2 * a);  h : -b * (2 * a) < a ^ 2 + b ^ 2 - c ^ 2;  h' : a ^ 2 + b ^ 2 - c ^ 2 < b * (2 * a);  k : a + b ≤ c  ⊢ False -/ nlinarith⟩,
      fun ⟨h, h', h''⟩ => ⟨by nlinarith, by nlinarith⟩⟩
  rw [e1, mul_div_cancel₀ _ (by positivity), sub_sub_cancel, sqrt_sq hc.le, mul_left_comm (tri01 a b c)]
  --> ⊢ ofReal (2 * π * a) * (ofReal (2 * a) * (ofReal (2 * π * b) * (… * (tri01 a b c * F (a, b, c))))) = ofReal (8 * π ^ 2 * (a * b * c)) * (tri01 a b c * F (a, b, c))
  simp only [← mul_assoc]; congr 2
  --> ⊢ ofReal (2 * π * a) * ofReal (2 * a) * ofReal (2 * π * b) * … = ofReal (8 * π ^ 2 * a * b * c)
  rw [← ENNReal.ofReal_mul (by positivity), ← ENNReal.ofReal_mul (by positivity), ← ENNReal.ofReal_mul (by positivity),
    neg_div, abs_neg, abs_of_pos (by positivity)]
  --> ⊢ ofReal (2 * π * a * (2 * a) * (2 * π * b) * (↑2 * c ^ (2 - 1) / (2 * a))) = ofReal (8 * π ^ 2 * a * b * c)
  congr 1; field_simp; /-> ⊢ 2 ^ 2 * ↑2 * c ^ (2 - 1) = 8 * c -/ norm_num

def eul (α β : ℝ) (χ : ℝ → ℝ≥0∞) : ℝ≥0∞ := ∫⁻ t in Ioo 0 1, ofReal (t ^ α * (1 - t) ^ β) * χ t

lemma dirichlet2 (α β : ℝ) (ρ χ : ℝ → ℝ≥0∞) (hρ : Measurable ρ) (hχ : Measurable χ) :
    ∫⁻ a in Ioi 0, ∫⁻ b in Ioi 0, ofReal (a ^ α) * ofReal (b ^ β) * ρ (a + b) * χ (a / (a + b)) =
    (∫⁻ s in Ioi 0, ofReal (s ^ (α + β + 1)) * ρ s) * eul α β χ := by
  rw [← lintegral_mul_const _ (by fun_prop)]
  --> ⊢ … = ∫⁻ (a : ℝ) in Ioi 0, ofReal (a ^ (α + β + 1)) * ρ a * eul α β χ
  trans ∫⁻ a in Ioi 0, ∫⁻ s in Ioi 0, lt01 a s * (ofReal (a ^ α) * ofReal ((s - a) ^ β) * ρ s * χ (a / s))
  --> ⊢ … = ∫⁻ (a : ℝ) (s : ℝ) in Ioi 0, lt01 a s * (ofReal (a ^ α) * ofReal ((s - a) ^ β) * ρ s * χ (a / s))
  · refine pos_congr fun a ha => ?_
    --> a : ℝ;  ha : 0 < a  ⊢ ∫⁻ (b : ℝ) in Ioi 0, … = ∫⁻ (s : ℝ) in Ioi 0, …
    simp only [← lintegral_indicator measurableSet_Ioi]
    --> ⊢ ∫⁻ (a_1 : ℝ), (Ioi 0).indicator (fun b => …) a_1 = ∫⁻ (a_1 : ℝ), (Ioi 0).indicator (fun s => …) a_1
    refine Eq.trans (lintegral_congr fun b => ?_) (lintegral_add_left_eq_self _ a)
    --> b : ℝ  ⊢ (Ioi 0).indicator … b = (Ioi 0).indicator … (a + b)
    by_cases hb : 0 < b
    --> hb : 0 < b
    · simp [lt01, hb, add_pos ha hb]
    --> hb : ¬0 < b
    · simp [lt01, hb, indicator]
  --> ⊢ ∫⁻ (a : ℝ) (s : ℝ) in Ioi 0, lt01 a s * (ofReal (a ^ α) * ofReal ((s - a) ^ β) * ρ s * χ (a / s)) = …
  rw [lintegral_lintegral_swap (by fun_prop)]
  --> ⊢ ∫⁻ (y : ℝ) (x : ℝ) in Ioi 0, lt01 x y * (ofReal (x ^ α) * ofReal ((y - x) ^ β) * ρ y * χ (x / y)) = …
  refine pos_congr fun s hs => ?_
  --> s : ℝ;  hs : 0 < s
  --> ⊢ ∫⁻ (x : ℝ) in Ioi 0, lt01 x s * (ofReal (x ^ α) * ofReal ((s - x) ^ β) * ρ s * χ (x / s)) = ofReal (s ^ (α + β + 1)) * ρ s * eul α β χ
  trans ∫⁻ a in (s * ·) '' Ioo 0 1, ofReal (a ^ α) * ofReal ((s - a) ^ β) * ρ s * χ (a / s)
  --> ⊢ … = ∫⁻ (a : ℝ) in (fun x => s * x) '' Ioo 0 1, ofReal (a ^ α) * ofReal ((s - a) ^ β) * ρ s * χ (a / s)
  · rw [image_mul_left_Ioo hs, ← lintegral_indicator measurableSet_Ioi, ← lintegral_indicator measurableSet_Ioo]
    --> ⊢ ∫⁻ (a : ℝ), (Ioi 0).indicator (fun x => …) a = ∫⁻ (a : ℝ), (Ioo (s * 0) (s * 1)).indicator (fun a => …) a
    exact lintegral_congr fun a => by simp [indicator, lt01, ite_and]
  --> ⊢ ∫⁻ (a : ℝ) in (fun x => s * x) '' Ioo 0 1, ofReal (a ^ α) * ofReal ((s - a) ^ β) * ρ s * χ (a / s) = …
  rw [lintegral_image_eq_lintegral_abs_deriv_mul measurableSet_Ioo (fun x _ => ((hasDerivAt_id' x).const_mul s).hasDerivWithinAt)
    (mul_right_injective₀ hs.ne').injOn, eul, ← lintegral_const_mul _ (by fun_prop)]
  --> ⊢ ∫⁻ (x : ℝ) in Ioo 0 1, ofReal |s * 1| * (ofReal ((s * x) ^ α) * ofReal ((s - s * x) ^ β) * ρ s * χ (s * x / s)) = ∫⁻ (a : ℝ) in Ioo 0 1, ofReal (s ^ (α + β + 1)) * ρ s * (ofReal (a ^ α * (1 - a) ^ β) * χ a)
  refine setLIntegral_congr_fun measurableSet_Ioo fun t ⟨t0, t1⟩ => ?_
  --> t : ℝ;  x✝ : t ∈ Ioo 0 1;  t0 : 0 < t;  t1 : t < 1
  --> ⊢ ofReal |s * 1| * (ofReal ((s * t) ^ α) * ofReal ((s - s * t) ^ β) * ρ s * χ (s * t / s)) = ofReal (s ^ (α + β + 1)) * ρ s * (ofReal (t ^ α * (1 - t) ^ β) * χ t)
  simp only [mul_one, abs_of_pos hs, ← mul_one_sub, mul_rpow hs.le t0.le, mul_rpow hs.le (sub_pos.2 t1).le, rpow_add hs, rpow_one,
    mul_div_cancel_left₀ _ hs.ne']
  --> ⊢ ofReal s * (ofReal (s ^ α * t ^ α) * ofReal (s ^ β * (1 - t) ^ β) * ρ s * χ t) = ofReal (s ^ α * s ^ β * s) * ρ s * …
  simp (disch := positivity) only [ENNReal.ofReal_mul]; /-> ⊢ ofReal s * (ofReal (s ^ α) * ofReal (t ^ α) * (ofReal (s ^ β) * ofReal ((1 - t) ^ β)) * ρ s * χ t) = ofReal (s ^ α) * ofReal (s ^ β) * ofReal s * ρ s * (ofReal (t ^ α) * ofReal ((1 - t) ^ β) * χ t) -/ ring

lemma dirichlet3 (α β δ : ℝ) (ρ χ : ℝ → ℝ≥0∞) (hρ : Measurable ρ) (hχ : Measurable χ) :
    (oct fun a b c => ofReal (a ^ α) * ofReal (b ^ β) * ofReal (c ^ δ) * ρ (a + b + c) * χ (a / (a + b + c))) =
    (∫⁻ s in Ioi 0, ofReal (s ^ (α + β + δ + 2)) * ρ s) * eul α (β + δ + 1) χ * eul β δ 1 := by
  rw [show α + β + δ + 2 = α + (β + δ + 1) + 1 by ring, ← dirichlet2 _ _ ρ χ hρ hχ,
    ← lintegral_mul_const _ (Measurable.lintegral_prod_right (by fun_prop))]
  --> ⊢ … = ∫⁻ (a : ℝ) in Ioi 0, (∫⁻ (y : ℝ) in Ioi 0, ofReal (a ^ α) * ofReal (y ^ (β + δ + 1)) * ρ (a + y) * χ (a / (a + y))) * eul β δ 1
  refine lintegral_congr fun a => ?_
  --> a : ℝ  ⊢ ∫⁻ (b : ℝ) (c : ℝ) in Ioi 0, (fun a b c => …) a b c = …
  have := dirichlet2 β δ (fun m => ofReal (a ^ α) * ρ (a + m) * χ (a / (a + m))) 1 (by fun_prop) measurable_const
  --> this : ∫⁻ (a_1 : ℝ) (b : ℝ) in Ioi 0, ofReal (a_1 ^ β) * ofReal (b ^ δ) * (ofReal (a ^ α) * ρ (a + (a_1 + b)) * χ (a / (a + (a_1 + b)))) * 1 (a_1 / (a_1 + b)) = (∫⁻ (s : ℝ) in Ioi 0, ofReal (s ^ (β + δ + 1)) * (ofReal (a ^ α) * ρ (a + s) * χ (a / (a + s)))) * eul β δ 1
  refine (Eq.trans (lintegral_congr fun b => lintegral_congr fun c => ?_) this).trans ?_
  --> b c : ℝ
  --> ⊢ … = ofReal (b ^ β) * ofReal (c ^ δ) * (ofReal (a ^ α) * ρ (a + (b + c)) * χ (a / (a + (b + c)))) * 1 (b / (b + c))
  · simp only [add_assoc, Pi.one_apply]; /-> ⊢ … * ρ (a + (b + c)) * χ (a / (a + (b + c))) = … * 1 -/ ring
  --> ⊢ (∫⁻ (s : ℝ) in Ioi 0, ofReal (s ^ (β + δ + 1)) * (ofReal (a ^ α) * ρ (a + s) * χ (a / (a + s)))) * eul β δ 1 = …
  · congr 2; ext s; /-> s : ℝ  ⊢ … = ofReal (a ^ α) * ofReal (s ^ (β + δ + 1)) * ρ (a + s) * χ (a / (a + s)) -/ ring

/-- The incomplete beta function at one half. -/
def hh (u v : ℝ) : ℝ := ∫ t in (0 : ℝ)..1 / 2, t ^ u * (1 - t) ^ v
def tri (a b c : ℝ) : ℝ :=
  (hh b c + hh c b) * hh a (b + c + 1) - (hh a c + hh c a) * hh (a + c + 1) b - (hh a b + hh b a) * hh (a + b + 1) c

section
variable {u v : ℝ}
lemma hh_cont (hu : 0 ≤ u) (hv : 0 ≤ v) : Continuous fun t : ℝ => t ^ u * (1 - t) ^ v :=
  (continuous_rpow_const hu).mul ((continuous_rpow_const hv).comp (continuous_const.sub continuous_id))
lemma hh_nn (u v : ℝ) : 0 ≤ hh u v :=
  intervalIntegral.integral_nonneg (by norm_num) fun t h => mul_nonneg (rpow_nonneg h.1 _) (rpow_nonneg (by linarith [h.2]) _)

lemma eul_halves (hu : 0 ≤ u) (hv : 0 ≤ v) : eul u v ((Iio (1 / 2)).indicator 1) = ofReal (hh u v) ∧
    eul u v ((Ici (1 / 2)).indicator 1) = ofReal (hh v u) ∧ eul u v 1 = ofReal (hh u v + hh v u) := by
  have k : ∀ a b : ℝ, 0 ≤ a → a ≤ b → b ≤ 1 → ∫⁻ t in Ioo a b, ofReal (t ^ u * (1 - t) ^ v) = ofReal (∫ t in a..b, t ^ u * (1 - t) ^ v) := fun a b h0 h h1 => by
    --> a b : ℝ;  h0 : 0 ≤ a;  h : a ≤ b;  h1 : b ≤ 1
    --> ⊢ ∫⁻ (t : ℝ) in Ioo a b, ofReal (t ^ u * (1 - t) ^ v) = ofReal (∫ (t : ℝ) in a..b, t ^ u * (1 - t) ^ v)
    rw [intervalIntegral.integral_of_le h, ofReal_integral_eq_lintegral_ofReal (hh_cont hu hv).integrableOn_Ioc
      (ae_restrict_of_forall_mem measurableSet_Ioc fun t ht => mul_nonneg (rpow_nonneg (h0.trans ht.1.le) _) (rpow_nonneg (by linarith [ht.2]) _))]
    --> ⊢ … = ∫⁻ (x : ℝ) in Ioc a b, ofReal (x ^ u * (1 - x) ^ v) ∂volume
    exact setLIntegral_congr Ioo_ae_eq_Ioc
  have e : ∀ s, MeasurableSet s → eul u v (s.indicator 1) = ∫⁻ t in s ∩ Ioo 0 1, ofReal (t ^ u * (1 - t) ^ v) := fun s hs => by
    --> s : Set ℝ;  hs : MeasurableSet s
    --> ⊢ eul u v (s.indicator 1) = ∫⁻ (t : ℝ) in s ∩ Ioo 0 1, ofReal (t ^ u * (1 - t) ^ v)
    rw [← setLIntegral_indicator hs]; /-> ⊢ eul u v (s.indicator 1) = ∫⁻ (a : ℝ) in Ioo 0 1, s.indicator (fun t => ofReal (t ^ u * (1 - t) ^ v)) a ∂volume -/ exact lintegral_congr fun t => by by_cases h : t ∈ s <;> simp [h]
  have a : eul u v ((Iio (1 / 2)).indicator 1) = ofReal (hh u v) := by
    rw [e _ measurableSet_Iio, hh, ← k _ _ le_rfl (by norm_num) (by norm_num)]; congr 2; ext t; simp only [mem_inter_iff, mem_Iio, mem_Ioo]; /-> t : ℝ  ⊢ t < 1 / 2 ∧ 0 < t ∧ t < 1 ↔ 0 < t ∧ t < 1 / 2 -/ grind
  have b : eul u v ((Ici (1 / 2)).indicator 1) = ofReal (hh v u) := by
    rw [e _ measurableSet_Ici, show Ici (1 / 2 : ℝ) ∩ Ioo 0 1 = Ico (1 / 2) 1 by ext t; simp only [mem_inter_iff, mem_Ici, mem_Ioo, mem_Ico]; /-> t : ℝ  ⊢ 1 / 2 ≤ t ∧ 0 < t ∧ t < 1 ↔ 1 / 2 ≤ t ∧ t < 1 -/ grind,
      ← setLIntegral_congr Ioo_ae_eq_Ico, k _ _ (by norm_num) (by norm_num) le_rfl, hh]
    --> ⊢ ofReal (∫ (t : ℝ) in 1 / 2..1, t ^ u * (1 - t) ^ v) = ofReal (∫ (t : ℝ) in 0..1 / 2, t ^ v * (1 - t) ^ u)
    have := intervalIntegral.integral_comp_sub_left (fun t : ℝ => t ^ u * (1 - t) ^ v) 1 (a := 0) (b := 1 / 2)
    --> this : ∫ (x : ℝ) in 0..1 / 2, (1 - x) ^ u * (1 - (1 - x)) ^ v = ∫ (x : ℝ) in 1 - 1 / 2..1 - 0, x ^ u * (1 - x) ^ v
    norm_num at this; rw [← this]; /-> this : ∫ (x : ℝ) in 0..1 / 2, (1 - x) ^ u * x ^ v = ∫ (x : ℝ) in 1 / 2..1, x ^ u * (1 - x) ^ v  ⊢ ofReal (∫ (x : ℝ) in 0..1 / 2, (1 - x) ^ u * x ^ v) = ofReal (∫ (t : ℝ) in 0..1 / 2, t ^ v * (1 - t) ^ u) -/ simp only [mul_comm]
  refine ⟨a, b, ?_⟩
  --> ⊢ eul u v 1 = ofReal (hh u v + hh v u)
  rw [ENNReal.ofReal_add (hh_nn _ _) (hh_nn _ _), ← a, ← b, e _ measurableSet_Iio, e _ measurableSet_Ici,
    ← Measure.restrict_restrict measurableSet_Iio, ← Measure.restrict_restrict measurableSet_Ici, ← compl_Iio, lintegral_add_compl _ measurableSet_Iio]
  --> ⊢ eul u v 1 = ∫⁻ (x : ℝ) in Ioo 0 1, ofReal (x ^ u * (1 - x) ^ v)
  simp [eul]
end

lemma triangle_moment {α β δ : ℝ} (h0 : 0 ≤ α) (h1 : 0 ≤ β) (h2 : 0 ≤ δ) (ρ : ℝ → ℝ≥0∞) (hρ : Measurable ρ) {R : ℝ} (R0 : 0 ≤ R)
    (hR : ∫⁻ s in Ioi 0, ofReal (s ^ (α + β + δ + 2)) * ρ s = ofReal R) {X : ℝ≥0∞}
    (hX : X = oct fun a b c => ofReal (a ^ α) * ofReal (b ^ β) * ofReal (c ^ δ) * ρ (a + b + c) * tri01 a b c) :
    X ≠ ⊤ ∧ X.toReal = R * tri α β δ := by
  have m0 : Measurable ((Iio (1 / 2 : ℝ)).indicator (1 : ℝ → ℝ≥0∞)) := measurable_const.indicator measurableSet_Iio
  have m1 : Measurable ((Ici (1 / 2 : ℝ)).indicator (1 : ℝ → ℝ≥0∞)) := measurable_const.indicator measurableSet_Ici
  have A := dirichlet3 α β δ ρ _ hρ m0
  --> A : (oct fun a b c => ofReal (a ^ α) * ofReal (b ^ β) * ofReal (c ^ δ) * ρ (a + b + c) * (Iio (1 / 2)).indicator 1 (a / (a + b + c))) = (∫⁻ (s : ℝ) in Ioi 0, ofReal (s ^ (α + β + δ + 2)) * ρ s) * eul α (β + δ + 1) ((Iio (1 / 2)).indicator 1) * eul β δ 1
  have B := dirichlet3 β α δ ρ _ hρ m1
  --> B : (oct fun a b c => ofReal (a ^ β) * ofReal (b ^ α) * ofReal (c ^ δ) * ρ (a + b + c) * (Ici (1 / 2)).indicator 1 (a / (a + b + c))) = (∫⁻ (s : ℝ) in Ioi 0, ofReal (s ^ (β + α + δ + 2)) * ρ s) * eul β (α + δ + 1) ((Ici (1 / 2)).indicator 1) * eul α δ 1
  have C := dirichlet3 δ α β ρ _ hρ m1
  --> C : (oct fun a b c => ofReal (a ^ δ) * ofReal (b ^ α) * ofReal (c ^ β) * ρ (a + b + c) * (Ici (1 / 2)).indicator 1 (a / (a + b + c))) = (∫⁻ (s : ℝ) in Ioi 0, ofReal (s ^ (δ + α + β + 2)) * ρ s) * eul δ (α + β + 1) ((Ici (1 / 2)).indicator 1) * eul α β 1
  rw [hR, (eul_halves h0 (by positivity)).1, (eul_halves h1 h2).2.2] at A
  --> A : … = ofReal R * ofReal (hh α (β + δ + 1)) * ofReal (hh β δ + hh δ β)
  rw [add_comm β α, hR, (eul_halves h1 (by positivity)).2.1, (eul_halves h0 h2).2.2] at B
  --> B : … = ofReal R * ofReal (hh (α + δ + 1) β) * ofReal (hh α δ + hh δ α)
  rw [add_rotate δ α β, hR, (eul_halves h2 (by positivity)).2.1, (eul_halves h0 h1).2.2] at C
  --> C : … = ofReal R * ofReal (hh (α + β + 1) δ) * ofReal (hh α β + hh β α)
  generalize hχ : (Ici (1 / 2 : ℝ)).indicator (1 : ℝ → ℝ≥0∞) = χ at m1 B C
  --> χ : ℝ → ℝ≥0∞;  hχ : (Ici (1 / 2)).indicator 1 = χ;  m1 : Measurable χ
  --> B : (oct fun a b c => … * χ (a / (a + b + c))) = …
  --> C : (oct fun a b c => … * χ (a / (a + b + c))) = …
  rw [oct, lintegral_lintegral_swap (Measurable.lintegral_prod_right (by fun_prop)).aemeasurable] at B C
  --> B : ∫⁻ (y : ℝ) (x : ℝ) (c : ℝ) in Ioi 0, ofReal (x ^ β) * ofReal (y ^ α) * ofReal (c ^ δ) * ρ (x + y + c) * χ (x / (x + y + c)) = …
  --> C : ∫⁻ (y : ℝ) (x : ℝ) (c : ℝ) in Ioi 0, ofReal (x ^ δ) * ofReal (y ^ α) * ofReal (c ^ β) * ρ (x + y + c) * χ (x / (x + y + c)) = …
  replace C := (lintegral_congr fun a => lintegral_lintegral_swap (by fun_prop)).symm.trans C
  --> C : ∫⁻ (a : ℝ) in Ioi 0, ∫⁻ (y : ℝ) in Ioi 0, ∫⁻ (x : ℝ) in Ioi 0, ofReal (x ^ δ) * ofReal (a ^ α) * ofReal (y ^ β) * ρ (x + a + y) * χ (x / (x + a + y)) ∂volume ∂volume = …
  have add : ∀ F G : ℝ → ℝ → ℝ → ℝ≥0∞, (Measurable fun z : (ℝ × ℝ) × ℝ => G z.1.1 z.1.2 z.2) → oct F + oct G = oct fun a b c => F a b c + G a b c := fun F G h => by
    --> F G : ℝ → ℝ → ℝ → ℝ≥0∞;  h : Measurable fun z => G z.1.1 z.1.2 z.2
    --> ⊢ oct F + oct G = oct fun a b c => F a b c + G a b c
    have h' := h.lintegral_prod_right' (ν := volume.restrict (Ioi 0))
    --> h' : Measurable fun x => ∫⁻ (y : ℝ) in Ioi 0, G (x, y).1.1 (x, y).1.2 (x, y).2
    refine (lintegral_add_right _ h'.lintegral_prod_right').symm.trans (lintegral_congr fun a => ?_)
    --> a : ℝ
    --> ⊢ (∫⁻ (b : ℝ) (c : ℝ) in Ioi 0, F a b c) + ∫⁻ (y : ℝ) in Ioi 0, ∫⁻ (y_1 : ℝ) in Ioi 0, G ((a, y), y_1).1.1 ((a, y), y_1).1.2 ((a, y), y_1).2 ∂volume = ∫⁻ (b : ℝ) (c : ℝ) in Ioi 0, (fun a b c => F a b c + G a b c) a b c
    refine (lintegral_add_right _ (h'.comp measurable_prodMk_left)).symm.trans (lintegral_congr fun b => ?_)
    --> b : ℝ
    --> ⊢ (∫⁻ (c : ℝ) in Ioi 0, F a b c) + ((fun x => ∫⁻ (y : ℝ) in Ioi 0, G (x, y).1.1 (x, y).1.2 (x, y).2) ∘ Prod.mk a) b = ∫⁻ (c : ℝ) in Ioi 0, …
    exact (lintegral_add_right _ (h.comp (measurable_prodMk_left (x := (a, b))))).symm
  change oct _ = _ at B C
  --> B : (oct fun a b c => ofReal (b ^ β) * ofReal (a ^ α) * ofReal (c ^ δ) * ρ (b + a + c) * χ (b / (b + a + c))) = …
  --> C : (oct fun a b c => ofReal (c ^ δ) * ofReal (a ^ α) * ofReal (b ^ β) * ρ (c + a + b) * χ (c / (c + a + b))) = …
  have E := congrArg₂ (fun x y => X + x + y) B C
  --> E : ((X + oct fun a b c => ofReal (b ^ β) * ofReal (a ^ α) * ofReal (c ^ δ) * ρ (b + a + c) * χ (b / (b + a + c))) + oct fun a b c => ofReal (c ^ δ) * ofReal (a ^ α) * ofReal (b ^ β) * ρ (c + a + b) * χ (c / (c + a + b))) = X + ofReal R * ofReal (hh (α + δ + 1) β) * ofReal (hh α δ + hh δ α) + ofReal R * ofReal (hh (α + β + 1) δ) * ofReal (hh α β + hh β α)
  conv_lhs at E => rw [hX]
  --> E : (((oct fun a b c => ofReal (a ^ α) * ofReal (b ^ β) * ofReal (c ^ δ) * ρ (a + b + c) * tri01 a b c) + …) + …) = …
  rw [add _ _ (by fun_prop), add _ _ (by fun_prop)] at E
  --> E : (oct fun a b c => … + … + …) = …
  replace E := E.symm.trans (Eq.trans (pos_congr fun a ha => pos_congr fun b hb => pos_congr fun c hc => by
    --> a : ℝ;  ha : 0 < a;  b : ℝ;  hb : 0 < b;  c : ℝ;  hc : 0 < c
    --> ⊢ (fun a b c => ofReal (a ^ α) * ofReal (b ^ β) * ofReal (c ^ δ) * ρ (a + b + c) * tri01 a b c + ofReal (b ^ β) * ofReal (a ^ α) * ofReal (c ^ δ) * ρ (b + a + c) * χ (b / (b + a + c)) + ofReal (c ^ δ) * ofReal (a ^ α) * ofReal (b ^ β) * ρ (c + a + b) * χ (c / (c + a + b))) a b c = ofReal (a ^ α) * ofReal (b ^ β) * ofReal (c ^ δ) * ρ (a + b + c) * (Iio (1 / 2)).indicator 1 (a / (a + b + c))
    simp only [add_comm b a, add_rotate c a b, ← hχ, indicator, mem_Ici, mem_Iio, tri01, Pi.one_apply,
      le_div_iff₀ (by positivity : 0 < a + b + c), div_lt_iff₀ (by positivity : 0 < a + b + c)]
    --> ⊢ (((… * if a < b + c ∧ b < a + c ∧ c < a + b then 1 else 0) + … * ρ (a + b + c) * if 1 / 2 * (a + b + c) ≤ b then 1 else 0) + … * ρ (a + b + c) * if 1 / 2 * (a + b + c) ≤ c then 1 else 0) = … * if a < 1 / 2 * (a + b + c) then 1 else 0
    split_ifs <;> first | ring1 | (exfalso; clear add A B C hX hR hχ E; grind)) A)
  --> E : … = ofReal R * ofReal (hh α (β + δ + 1)) * ofReal (hh β δ + hh δ β)
  have fin : X ≠ ⊤ := fun h => by rw [h, top_add, top_add] at E; /-> E : ∞ = ofReal R * ofReal (hh α (β + δ + 1)) * ofReal (hh β δ + hh δ β);  h : X = ∞  ⊢ False -/ exact absurd E.symm (by finiteness)
  have := congrArg ENNReal.toReal E
  --> this : (X + ofReal R * ofReal (hh (α + δ + 1) β) * ofReal (hh α δ + hh δ α) + ofReal R * ofReal (hh (α + β + 1) δ) * ofReal (hh α β + hh β α)).toReal = (ofReal R * ofReal (hh α (β + δ + 1)) * ofReal (hh β δ + hh δ β)).toReal
  rw [ENNReal.toReal_add (by finiteness) (by finiteness), ENNReal.toReal_add fin (by finiteness)] at this
  --> this : X.toReal + (… * ofReal (hh α δ + hh δ α)).toReal + (… * ofReal (hh α β + hh β α)).toReal = …
  simp only [ENNReal.toReal_mul, ENNReal.toReal_ofReal R0, ENNReal.toReal_ofReal (hh_nn _ _),
    ENNReal.toReal_ofReal (add_nonneg (hh_nn _ _) (hh_nn _ _))] at this
  --> this : X.toReal + R * hh (α + δ + 1) β * (hh α δ + hh δ α) + R * hh (α + β + 1) δ * (hh α β + hh β α) = R * hh α (β + δ + 1) * (hh β δ + hh δ β)
  exact ⟨fin, by unfold tri; /-> ⊢ X.toReal = R * ((hh β δ + hh δ β) * hh α (β + δ + 1) - (hh α δ + hh δ α) * hh (α + δ + 1) β - (hh α β + hh β α) * hh (α + β + 1) δ) -/ linarith⟩

/-- `F` has integral `8 π² v` against the weight `S / (x y z)`. -/
def Has (F : Pair → ℝ) (v : ℝ) : Prop :=
  Integrable (fun q => F q * (per q / (xx 0 q * xx 1 q * xx 2 q))) ∧ ∫ q, F q * (per q / (xx 0 q * xx 1 q * xx 2 q)) = 8 * π ^ 2 * v

theorem has_monomial {α β δ u : ℝ} (h0 : 0 ≤ α) (h1 : 0 ≤ β) (h2 : 0 ≤ δ) (hu : 0 ≤ u) :
    Has (fun q => xx 0 q ^ α * xx 1 q ^ β * xx 2 q ^ δ * (per q ^ u * exp (-per q) / per q ^ 6)) (tri α β δ * Gamma (u + 1)) := by
  let f := fun a b c s : ℝ => (a / s) ^ α * (b / s) ^ β * (c / s) ^ δ * (s ^ u * exp (-s) / s ^ 6) * (s / (a / s * (b / s) * (c / s)))
  have G0 : 0 < Gamma (u + 1) := by positivity
  obtain ⟨fin, val⟩ := triangle_moment h0 h1 h2 (fun s => ofReal (8 * π ^ 2 * (exp (-s) * s ^ u) / s ^ (α + β + δ + 2))) (by fun_prop)
    (R := 8 * π ^ 2 * Gamma (u + 1)) (by positivity) (by
      --> ⊢ ∫⁻ (s : ℝ) in Ioi 0, ofReal (s ^ (α + β + δ + 2)) * ofReal (8 * π ^ 2 * (rexp (-s) * s ^ u) / s ^ (α + β + δ + 2)) = ofReal (8 * π ^ 2 * Gamma (u + 1))
      rw [Gamma_eq_integral (by positivity), ← integral_const_mul, ofReal_integral_eq_lintegral_ofReal
        ((GammaIntegral_convergent (by positivity)).const_mul _) (ae_restrict_of_forall_mem measurableSet_Ioi fun s (hs : 0 < s) => by
          --> s : ℝ;  hs : 0 < s  ⊢ 0 s ≤ (fun x => 8 * π ^ 2 * (rexp (-x) * x ^ (u + 1 - 1))) s
          simp only [Pi.zero_apply]; /-> ⊢ 0 ≤ 8 * π ^ 2 * (rexp (-s) * s ^ (u + 1 - 1)) -/ positivity)]
      --> ⊢ … = ∫⁻ (x : ℝ) in Ioi 0, ofReal (8 * π ^ 2 * (rexp (-x) * x ^ (u + 1 - 1)))
      exact pos_congr fun s hs => by rw [← ENNReal.ofReal_mul (by positivity), mul_div_cancel₀ _ (by positivity), add_sub_cancel_right])
    (X := ∫⁻ q, ofReal (f (rr 0 q) (rr 1 q) (rr 2 q) (per q))) (by
      --> ⊢ ∫⁻ (q : Pair), ofReal (f (rr 0 q) (rr 1 q) (rr 2 q) (per q)) = oct fun a b c => ofReal (a ^ α) * ofReal (b ^ β) * ofReal (c ^ δ) * ofReal (8 * π ^ 2 * (rexp (-(a + b + c)) * (a + b + c) ^ u) / (a + b + c) ^ (α + β + δ + 2)) * tri01 a b c
      simp only [per, Fin.sum_univ_three]
      --> ⊢ ∫⁻ (q : Pair), ofReal (f (rr 0 q) (rr 1 q) (rr 2 q) (rr 0 q + rr 1 q + rr 2 q)) = …
      refine (to_sides (fun z => ofReal (f z.1 z.2.1 z.2.2 (z.1 + z.2.1 + z.2.2))) (by fun_prop)).trans
        (pos_congr fun a ha => pos_congr fun b hb => pos_congr fun c hc => (mul_comm _ _).trans ?_)
      --> a : ℝ;  ha : 0 < a;  b : ℝ;  hb : 0 < b;  c : ℝ;  hc : 0 < c
      --> ⊢ ofReal (8 * π ^ 2 * (a * b * c)) * ofReal (f (a, b, c).1 (a, b, c).2.1 (a, b, c).2.2 ((a, b, c).1 + (a, b, c).2.1 + (a, b, c).2.2)) * tri01 a b c = (fun a b c => …) a b c
      have hs : 0 < a + b + c := by positivity
      simp only [f]; generalize a + b + c = s at hs
      --> s : ℝ;  hs : 0 < s
      --> ⊢ ofReal (8 * π ^ 2 * (a * b * c)) * ofReal ((a / s) ^ α * (b / s) ^ β * (c / s) ^ δ * (s ^ u * rexp (-s) / s ^ 6) * (s / (a / s * (b / s) * (c / s)))) * tri01 a b c = … * ofReal (8 * π ^ 2 * (rexp (-s) * s ^ u) / s ^ (α + β + δ + 2)) * tri01 a b c
      simp (disch := positivity) only [← ENNReal.ofReal_mul, div_rpow, rpow_add hs, rpow_two]
      --> ⊢ ofReal (8 * π ^ 2 * (a * b * c) * (a ^ α / s ^ α * (b ^ β / s ^ β) * (c ^ δ / s ^ δ) * (s ^ u * rexp (-s) / s ^ 6) * (s / (a / s * (b / s) * (c / s))))) * tri01 a b c = ofReal (a ^ α * b ^ β * c ^ δ * (8 * π ^ 2 * (rexp (-s) * s ^ u) / (s ^ α * s ^ β * s ^ δ * s ^ 2))) * tri01 a b c
      congr 2; /-> ⊢ 8 * π ^ 2 * (a * b * c) * … = a ^ α * b ^ β * c ^ δ * … -/ field_simp)
  --> fin : ∫⁻ (q : Pair), ofReal (f (rr 0 q) (rr 1 q) (rr 2 q) (per q)) ≠ ∞
  --> val : (∫⁻ (q : Pair), ofReal (f (rr 0 q) (rr 1 q) (rr 2 q) (per q))).toReal = 8 * π ^ 2 * Gamma (u + 1) * tri α β δ
  have nn : 0 ≤ᵐ[volume] fun q => f (rr 0 q) (rr 1 q) (rr 2 q) (per q) := .of_forall fun q => by
    --> q : Pair  ⊢ 0 q ≤ (fun q => f (rr 0 q) (rr 1 q) (rr 2 q) (per q)) q
    have := rr_nn 0 q; have := rr_nn 1 q; have := rr_nn 2 q; have := per_nn q
    --> this✝² : 0 ≤ rr 0 q;  this✝¹ : 0 ≤ rr 1 q;  this✝ : 0 ≤ rr 2 q;  this : 0 ≤ per q
    simp only [f, Pi.zero_apply]; /-> ⊢ 0 ≤ (rr 0 q / per q) ^ α * (rr 1 q / per q) ^ β * (rr 2 q / per q) ^ δ * (per q ^ u * rexp (-per q) / per q ^ 6) * (per q / (rr 0 q / per q * (rr 1 q / per q) * (rr 2 q / per q))) -/ positivity
  have m : AEStronglyMeasurable (fun q => f (rr 0 q) (rr 1 q) (rr 2 q) (per q)) volume := Measurable.aestronglyMeasurable (by fun_prop)
  exact ⟨⟨m, (hasFiniteIntegral_iff_ofReal nn).2 fin.lt_top⟩, (integral_eq_lintegral_of_nonneg_ae nn m).trans (val.trans (by ring))⟩

section
variable {F G : Pair → ℝ} {u v : ℝ}
lemma Has.congr (h : Has F u) (e : ∀ q, Apart q → F q = G q) (e' : u = v) : Has G v := by
  have : (fun q => F q * (per q / (xx 0 q * xx 1 q * xx 2 q))) =ᵐ[volume] fun q => G q * (per q / (xx 0 q * xx 1 q * xx 2 q)) :=
    ae_apart.mono fun q h => by simp only [e q h]
  exact ⟨h.1.congr this, by rw [← integral_congr_ae this, h.2, e']⟩
lemma Has.add (h : Has F u) (k : Has G v) : Has (fun q => F q + G q) (u + v) := by
  simp only [Has, add_mul]; /-> ⊢ Integrable (fun q => F q * (per q / (xx 0 q * xx 1 q * xx 2 q)) + G q * (per q / (xx 0 q * xx 1 q * xx 2 q))) volume ∧ ∫ (q : Pair), F q * (per q / (xx 0 q * xx 1 q * xx 2 q)) + G q * (per q / (xx 0 q * xx 1 q * xx 2 q)) = 8 * π ^ 2 * (u + v) -/ exact ⟨h.1.add k.1, by rw [integral_add h.1 k.1, h.2, k.2, mul_add]⟩
lemma Has.smul (c : ℝ) (h : Has F u) : Has (fun q => c * F q) (c * u) := by
  simp only [Has, mul_assoc c]; /-> ⊢ Integrable (fun q => c * (F q * (per q / (xx 0 q * xx 1 q * xx 2 q)))) volume ∧ ∫ (q : Pair), c * (F q * (per q / (xx 0 q * xx 1 q * xx 2 q))) = 8 * π ^ 2 * (c * u) -/ exact ⟨h.1.const_mul c, by rw [integral_const_mul, h.2]; /-> ⊢ c * (8 * π ^ 2 * u) = 8 * π ^ 2 * (c * u) -/ ring⟩
lemma Has.sum {ι : Type*} (s : Finset ι) {F : ι → Pair → ℝ} {v : ι → ℝ} (h : ∀ i, Has (F i) (v i)) :
    Has (fun q => ∑ i ∈ s, F i q) (∑ i ∈ s, v i) := by
  simp only [Has, Finset.sum_mul, Finset.mul_sum]
  --> ⊢ Integrable (fun q => ∑ i ∈ s, F i q * (per q / (xx 0 q * xx 1 q * xx 2 q))) volume ∧ ∫ (q : Pair), ∑ i ∈ s, F i q * (per q / (xx 0 q * xx 1 q * xx 2 q)) = ∑ i ∈ s, 8 * π ^ 2 * v i
  exact ⟨integrable_finsetSum _ fun i _ => (h i).1, by rw [integral_finsetSum _ fun i _ => (h i).1]; /-> ⊢ ∑ i ∈ s, ∫ (a : Pair), F i a * (per a / (xx 0 a * xx 1 a * xx 2 a)) = ∑ i ∈ s, 8 * π ^ 2 * v i -/ simp only [(h _).2]⟩
lemma Has.plain (h : Has F u) (e : ∀ q, Apart q → F q * (per q / (xx 0 q * xx 1 q * xx 2 q)) = G q) :
    Integrable G ∧ ∫ q, G q = 8 * π ^ 2 * u :=
  ⟨h.1.congr (ae_apart.mono e), (integral_congr_ae (ae_apart.mono e)).symm.trans h.2⟩
end

end HP
end

/-! # Recurrences for the incomplete beta and the gamma function -/
noncomputable section
namespace HP
open Real Set Filter Topology
variable {u v : ℝ}

lemma hh_le (hu : 0 ≤ u) (hv : 0 ≤ v) : hh u v ≤ (1 / 2) ^ u := by
  have := intervalIntegral.integral_mono_on (μ := volume) (a := 0) (b := 1 / 2) (g := fun _ => (1 / 2 : ℝ) ^ u) (by norm_num)
    ((hh_cont hu hv).intervalIntegrable _ _) intervalIntegrable_const fun t ⟨a, b⟩ =>
      (mul_le_of_le_one_right (rpow_nonneg a _) (rpow_le_one (by linarith) (by linarith) hv)).trans (rpow_le_rpow a b hu)
  --> this : ∫ (u_1 : ℝ) in 0..1 / 2, u_1 ^ u * (1 - u_1) ^ v ≤ ∫ (u_1 : ℝ) in 0..1 / 2, (1 / 2) ^ u
  rw [intervalIntegral.integral_const, smul_eq_mul] at this
  --> this : ∫ (u_1 : ℝ) in 0..1 / 2, u_1 ^ u * (1 - u_1) ^ v ≤ (1 / 2 - 0) * (1 / 2) ^ u
  unfold hh; /-> ⊢ ∫ (t : ℝ) in 0..1 / 2, t ^ u * (1 - t) ^ v ≤ (1 / 2) ^ u -/ linarith [rpow_nonneg (by norm_num : (0 : ℝ) ≤ 1 / 2) u]

lemma hh_abs (hu : 0 ≤ u) (hv : 0 ≤ v) : |hh u v| ≤ 1 := by
  rw [abs_of_nonneg (hh_nn _ _)]; /-> ⊢ hh u v ≤ 1 -/ exact (hh_le hu hv).trans (rpow_le_one (by norm_num) (by norm_num) hu)

lemma hh_rec (hu : 0 ≤ u) (hv : 0 ≤ v) : hh u v = ((1 / 2) ^ (u + v + 2) + (u + v + 2) * hh (u + 1) v) / (u + 1) ∧
    hh u (v + 1) = ((1 / 2) ^ (u + v + 2) + (v + 1) * hh u v) / (u + v + 2) := by
  have i := (hh_cont hu (by linarith : 0 ≤ v + 1)).intervalIntegrable (μ := volume) 0 (1 / 2)
  --> i : IntervalIntegrable (fun t => t ^ u * (1 - t) ^ (v + 1)) volume 0 (1 / 2)
  have j := (hh_cont (by linarith : 0 ≤ u + 1) hv).intervalIntegrable (μ := volume) 0 (1 / 2)
  --> j : IntervalIntegrable (fun t => t ^ (u + 1) * (1 - t) ^ v) volume 0 (1 / 2)
  have a : hh u (v + 1) + hh (u + 1) v = hh u v := by
    rw [hh, hh, ← intervalIntegral.integral_add i j]
    --> ⊢ ∫ (x : ℝ) in 0..1 / 2, x ^ u * (1 - x) ^ (v + 1) + x ^ (u + 1) * (1 - x) ^ v = hh u v
    refine intervalIntegral.integral_congr fun t ht => ?_
    --> t : ℝ;  ht : t ∈ uIcc 0 (1 / 2)
    --> ⊢ t ^ u * (1 - t) ^ (v + 1) + t ^ (u + 1) * (1 - t) ^ v = t ^ u * (1 - t) ^ v
    rw [uIcc_of_le (by norm_num)] at ht
    --> ht : t ∈ Icc 0 (1 / 2)
    simp only [rpow_add_one' ht.1 (by linarith : u + 1 ≠ 0), rpow_add_one' (by linarith [ht.2] : 0 ≤ 1 - t) (by linarith : v + 1 ≠ 0)]; /-> ⊢ t ^ u * ((1 - t) ^ v * (1 - t)) + t ^ u * t * (1 - t) ^ v = t ^ u * (1 - t) ^ v -/ ring
  have b := intervalIntegral.integral_eq_sub_of_hasDerivAt (f := fun t : ℝ => t ^ (u + 1) * (1 - t) ^ (v + 1))
    (fun t _ => (((hasDerivAt_id' t).rpow_const (.inr (by linarith))).fun_mul
      (((hasDerivAt_id' t).const_sub 1).rpow_const (.inr (by linarith)))).congr_deriv (by simp only [add_sub_cancel_right]; /-> t : ℝ;  x✝ : t ∈ uIcc 0 (1 / 2)  ⊢ 1 * (u + 1) * t ^ u * (1 - t) ^ (v + 1) + t ^ (u + 1) * (-1 * (v + 1) * (1 - t) ^ v) = (u + 1) * (t ^ u * (1 - t) ^ (v + 1)) - (v + 1) * (t ^ (u + 1) * (1 - t) ^ v) -/ ring))
    ((i.const_mul (u + 1)).sub (j.const_mul (v + 1)))
  --> b : ∫ (y : ℝ) in 0..1 / 2, (u + 1) * (y ^ u * (1 - y) ^ (v + 1)) - (v + 1) * (y ^ (u + 1) * (1 - y) ^ v) = (1 / 2) ^ (u + 1) * (1 - 1 / 2) ^ (v + 1) - 0 ^ (u + 1) * (1 - 0) ^ (v + 1)
  rw [intervalIntegral.integral_sub (i.const_mul _) (j.const_mul _), intervalIntegral.integral_const_mul, intervalIntegral.integral_const_mul,
    ← hh, ← hh, zero_rpow (by linarith), show (1 - 1 / 2 : ℝ) = 1 / 2 by norm_num, ← rpow_add (by norm_num),
    show u + 1 + (v + 1) = u + v + 2 by ring] at b
  --> b : (u + 1) * hh u (v + 1) - (v + 1) * hh (u + 1) v = (1 / 2) ^ (u + v + 2) - 0 * (1 - 0) ^ (v + 1)
  constructor <;> rw [eq_div_iff (by linarith)]
  --> ⊢ hh u v * (u + 1) = (1 / 2) ^ (u + v + 2) + (u + v + 2) * hh (u + 1) v
  · linear_combination b - (u + 1) * a
  --> ⊢ hh u (v + 1) * (u + v + 2) = (1 / 2) ^ (u + v + 2) + (v + 1) * hh u v
  · linear_combination b + (v + 1) * a

/-- The series of the incomplete gamma function at `X`, cut after `n` terms. -/
lemma gamma_series {X : ℝ} (hu : 0 ≤ u) (hX : 0 < X) (c : ℕ → ℝ) (c0 : c 0 = X ^ (u + 1))
    (hc : ∀ k, c (k + 1) = c k * X / (u + k + 1)) (n : ℕ) :
    |Gamma (u + 1) - exp (-X) * ∑ k ∈ Finset.range n, c k / (u + k + 1)| ≤ |c n| + exp (-X / 2) * 2 ^ (u + 1) * Gamma (u + 1) := by
  let L := fun u : ℝ => ∫ t in (0 : ℝ)..X, exp (-t) * t ^ u
  have I : ∀ u : ℝ, 0 ≤ u → IntervalIntegrable (fun t : ℝ => exp (-t) * t ^ u) volume 0 X := fun u hu =>
    (continuous_neg.rexp.mul (continuous_rpow_const hu)).intervalIntegrable _ _
  have R : ∀ u : ℝ, 0 ≤ u → L (u + 1) = (u + 1) * L u - exp (-X) * X ^ (u + 1) := fun u hu => by
    --> hu✝ : 0 ≤ u✝;  c0 : c 0 = X ^ (u✝ + 1);  hc : ∀ (k : ℕ), c (k + 1) = c k * X / (u✝ + ↑k + 1)
    --> ⊢ L (u + 1) = (u + 1) * L u - rexp (-X) * X ^ (u + 1)
    have b := intervalIntegral.integral_eq_sub_of_hasDerivAt (f := fun t : ℝ => exp (-t) * t ^ (u + 1))
      (fun t _ => ((hasDerivAt_neg' t).exp.fun_mul ((hasDerivAt_id' t).rpow_const (.inr (by linarith)))).congr_deriv (by
        --> t : ℝ;  x✝ : t ∈ uIcc 0 X
        --> ⊢ rexp (-t) * -1 * t ^ (u + 1) + rexp (-t) * (1 * (u + 1) * t ^ (u + 1 - 1)) = (u + 1) * (rexp (-t) * t ^ u) - rexp (-t) * t ^ (u + 1)
        simp only [add_sub_cancel_right]; ring)) (((I u hu).const_mul (u + 1)).sub (I (u + 1) (by linarith)))
    --> b : ∫ (y : ℝ) in 0..X, (u + 1) * (rexp (-y) * y ^ u) - rexp (-y) * y ^ (u + 1) = rexp (-X) * X ^ (u + 1) - rexp (-0) * 0 ^ (u + 1)
    rw [intervalIntegral.integral_sub ((I u hu).const_mul _) (I _ (by linarith)), intervalIntegral.integral_const_mul, zero_rpow (by linarith)] at b
    --> b : ((u + 1) * ∫ (x : ℝ) in 0..X, rexp (-x) * x ^ u) - ∫ (x : ℝ) in 0..X, rexp (-x) * x ^ (u + 1) = rexp (-X) * X ^ (u + 1) - rexp (-0) * 0
    simp only [L]; /-> ⊢ ∫ (t : ℝ) in 0..X, rexp (-t) * t ^ (u + 1) = ((u + 1) * ∫ (t : ℝ) in 0..X, rexp (-t) * t ^ u) - rexp (-X) * X ^ (u + 1) -/ linarith
  have S : ∀ n : ℕ, L u = exp (-X) * ∑ k ∈ Finset.range n, c k / (u + k + 1) + c n * (L (u + n) / X ^ (u + n + 1)) := by
    intro n; induction n with
    --> ⊢ L u = rexp (-X) * ∑ k ∈ Finset.range 0, c k / (u + ↑k + 1) + c 0 * (L (u + ↑0) / X ^ (u + ↑0 + 1))
    | zero => simp [c0]; /-> ⊢ L u = X ^ (u + 1) * (L u / X ^ (u + 1)) -/ field_simp
    | succ n ih =>
      --> ih : L u = rexp (-X) * ∑ k ∈ Finset.range n, c k / (u + ↑k + 1) + c n * (L (u + ↑n) / X ^ (u + ↑n + 1))
      --> ⊢ L u = rexp (-X) * ∑ k ∈ Finset.range (n + 1), c k / (u + ↑k + 1) + c (n + 1) * (L (u + ↑(n + 1)) / X ^ (u + ↑(n + 1) + 1))
      rw [ih, Finset.sum_range_succ, hc, Nat.cast_succ, ← add_assoc u, R _ (by positivity), rpow_add_one hX.ne' (u + n + 1)]
      --> ⊢ rexp (-X) * ∑ k ∈ Finset.range n, c k / (u + ↑k + 1) + c n * (L (u + ↑n) / X ^ (u + ↑n + 1)) = rexp (-X) * (∑ x ∈ Finset.range n, c x / (u + ↑x + 1) + c n / (u + ↑n + 1)) + c n * X / (u + ↑n + 1) * (((u + ↑n + 1) * L (u + ↑n) - rexp (-X) * X ^ (u + ↑n + 1)) / (X ^ (u + ↑n + 1) * X))
      field_simp; /-> ⊢ (u + ↑n + 1) * ((rexp (-X) * …) * X ^ (u + ↑n + 1) + c n * L (u + ↑n)) = rexp (-X) * X ^ (u + ↑n + 1) * ((∑ x ∈ Finset.range n, c x / (u + ↑x + 1)) * (u + ↑n + 1) + c n) + c n * (L (u + ↑n) * (u + ↑n + 1) - rexp (-X) * X ^ (u + ↑n + 1)) -/ ring
  have B : |L (u + n) / X ^ (u + n + 1)| ≤ 1 := by
    rw [abs_div, abs_of_pos (rpow_pos_of_pos hX _), div_le_one (by positivity), rpow_add_one hX.ne']
    --> ⊢ |L (u + ↑n)| ≤ X ^ (u + ↑n) * X
    refine (intervalIntegral.norm_integral_le_of_norm_le_const (C := X ^ (u + n)) (f := fun t : ℝ => exp (-t) * t ^ (u + n)) fun t ht => ?_).trans_eq
      (by rw [sub_zero, abs_of_pos hX])
    --> t : ℝ;  ht : t ∈ uIoc 0 X  ⊢ ‖rexp (-t) * t ^ (u + ↑n)‖ ≤ X ^ (u + ↑n)
    rw [uIoc_of_le hX.le] at ht; obtain ⟨a, b⟩ := ht
    --> a : 0 < t;  b : t ≤ X
    rw [norm_of_nonneg (by positivity)]
    --> ⊢ rexp (-t) * t ^ (u + ↑n) ≤ X ^ (u + ↑n)
    exact (mul_le_of_le_one_left (by positivity) (exp_le_one_iff.2 (by linarith))).trans (by gcongr)
  have J := GammaIntegral_convergent (s := u + 1) (by linarith)
  --> J : IntegrableOn (fun x => rexp (-x) * x ^ (u + 1 - 1)) (Ioi 0) volume
  have G := Gamma_eq_integral (s := u + 1) (by linarith)
  --> G : Gamma (u + 1) = ∫ (x : ℝ) in Ioi 0, rexp (-x) * x ^ (u + 1 - 1)
  have G2 := integral_rpow_mul_exp_neg_mul_Ioi (a := u + 1) (r := 1 / 2) (by linarith) (by norm_num)
  --> G2 : ∫ (t : ℝ) in Ioi 0, t ^ (u + 1 - 1) * rexp (-(1 / 2 * t)) = (1 / (1 / 2)) ^ (u + 1) * Gamma (u + 1)
  simp only [add_sub_cancel_right, one_div_one_div] at J G G2
  --> J : IntegrableOn (fun x => rexp (-x) * x ^ u) (Ioi 0) volume
  --> G : Gamma (u + 1) = ∫ (x : ℝ) in Ioi 0, rexp (-x) * x ^ u
  --> G2 : ∫ (t : ℝ) in Ioi 0, t ^ u * rexp (-(1 / 2 * t)) = 2 ^ (u + 1) * Gamma (u + 1)
  have J2 : IntegrableOn (fun t : ℝ => exp (-X / 2) * (t ^ u * exp (-(1 / 2 * t)))) (Ioi 0) :=
    (Integrable.of_integral_ne_zero (by rw [G2]; positivity)).const_mul _
  have sub := Ioi_subset_Ioi hX.le
  --> sub : Ioi X ⊆ Ioi 0
  have T : |Gamma (u + 1) - L u| ≤ exp (-X / 2) * 2 ^ (u + 1) * Gamma (u + 1) := by
    rw [mul_assoc, ← G2, ← integral_const_mul, G, ← intervalIntegral.integral_interval_add_Ioi J (J.mono_set sub), add_sub_cancel_left,
      abs_of_nonneg (setIntegral_nonneg measurableSet_Ioi fun t ht => by have : 0 < t := sub ht; /-> t : ℝ;  ht : t ∈ Ioi X  ⊢ 0 ≤ rexp (-t) * t ^ u -/ positivity)]
    --> ⊢ ∫ (x : ℝ) in Ioi X, rexp (-x) * x ^ u ∂volume ≤ ∫ (a : ℝ) in Ioi 0, rexp (-X / 2) * (a ^ u * rexp (-(1 / 2 * a)))
    refine le_trans (setIntegral_mono_on (J.mono_set sub) (J2.mono_set sub) measurableSet_Ioi fun t (ht : X < t) => ?_)
      (setIntegral_mono_set J2 (ae_restrict_of_forall_mem measurableSet_Ioi fun t (ht : 0 < t) => by simp only [Pi.zero_apply]; positivity) sub.eventuallyLE)
    --> t : ℝ;  ht : X < t  ⊢ rexp (-t) * t ^ u ≤ rexp (-X / 2) * (t ^ u * rexp (-(1 / 2 * t)))
    rw [mul_left_comm, ← exp_add, mul_comm]
    --> ⊢ t ^ u * rexp (-t) ≤ t ^ u * rexp (-X / 2 + -(1 / 2 * t))
    exact mul_le_mul_of_nonneg_left (exp_le_exp.2 (by linarith)) (rpow_nonneg (by linarith) _)
  rw [add_comm |c n|]
  --> ⊢ … ≤ … + |c n|
  refine (abs_sub_le _ (L u) _).trans (add_le_add T ?_)
  --> ⊢ |L u - rexp (-X) * ∑ k ∈ Finset.range n, c k / (u + ↑k + 1)| ≤ |c n|
  rw [S n, add_sub_cancel_left, abs_mul]; /-> ⊢ |c n| * |L (u + ↑n) / X ^ (u + ↑n + 1)| ≤ |c n| -/ exact mul_le_of_le_one_right (abs_nonneg _) B

end HP
end

/-! # The stencils of numerics.py are the angular parts of the kinetic energy -/
noncomputable section
namespace HP
open Real Numerics Finset

set_option maxHeartbeats 8000000 in
lemma stencil_eq (t : ℕ) (ht : t < 5) (a b c : ℝ) {x y z : ℝ} (hx : x ≠ 0) (hy : y ≠ 0) (hz : z ≠ 0) (e : z = 1 - x - y) :
    ∑ d ∈ range 43, stencil t d a b c * (x ^ (d / 7) * y ^ (d % 7) * z ^ 6 / z ^ (d / 7 + d % 7)) =
    (x * y * z) ^ 2 * angK t w0 w1 w2 a b c x y z := by
  interval_cases t <;>
  simp only [sum_range_succ, sum_range_zero, stencil, stencil0, stencil1, stencil2, stencil3, stencil4, angK, share, Nat.reduceEqDiff,
    Nat.reduceLT, ↓reduceIte, Nat.reduceDiv, Nat.reduceMod, Nat.reduceAdd, zero_mul, add_zero, zero_add, one_ne_zero, zero_ne_one,
    OfNat.ofNat_ne_zero, OfNat.ofNat_ne_one] <;> field_simp <;> subst e <;> ring

end HP
end

/-! # The trial function, and the exact integrals of products of its five kinds of terms -/
noncomputable section
namespace HP
open Real Numerics Finset

lemma ex_nn (F : Facts) (i l : ℕ) : 0 ≤ ex i l := by have := F.1.2.2.2.2; unfold ex; /-> this : 0 < pp  ⊢ 0 ≤ ↑i + ↑l * pp -/ positivity
lemma ex_add (i j l m : ℕ) : ex (i + j) (l + m) = ex i l + ex j m := by unfold ex; push_cast; /-> ⊢ ↑i + ↑j + (↑l + ↑m) * pp = ↑i + ↑l * pp + (↑j + ↑m * pp) -/ ring
lemma ex_whole (i j l : ℕ) : ex (i + j) l = ex i l + j := by unfold ex; push_cast; /-> ⊢ ↑i + ↑j + ↑l * pp = ↑i + ↑l * pp + ↑j -/ ring
lemma ex_succ (i l : ℕ) : ex i (l + 1) = ex i l + pp := by unfold ex; push_cast; /-> ⊢ ↑i + (↑l + 1) * pp = ↑i + ↑l * pp + pp -/ ring

def av (n : ℕ) (c : Fin 3) : ℝ := ex (whole n c) (order n c)
def dv (m : ℕ) : ℝ := ex (radial m 0) (radial m 1)
def xyz (q : Pair) : ℝ := xx 0 q * xx 1 q * xx 2 q
def mon (a b c l m n : ℕ) (q : Pair) : ℝ := xx 0 q ^ ex a l * xx 1 q ^ ex b m * xx 2 q ^ ex c n
def QQ (t k : ℕ) (q : Pair) : ℝ := ∑ i ∈ range NQ, qq i t k * mon (qe i 0) (qe i 1) (qe i 2 - (qe i 0 + qe i 1)) (qe i 3) (qe i 4) (qe i 5) q
def RR (t k : ℕ) (q : Pair) : ℝ := ∑ n ∈ range NR ×ˢ range 3,
  cr k n.1 * rc t n.1 n.2 * (per q ^ ex (radial n.1 0 + n.2) (radial n.1 1) * exp (-per q / 2) / per q ^ 2)
def FF (t k : ℕ) (q : Pair) : ℝ := QQ t k q * RR t k q
def phi (k : ℕ) (q : Pair) : ℝ := ∑ n ∈ range NA, unpacked k n * ∑ m ∈ range NR, cr k m * term (av n) (dv m) q
def tphi (k : ℕ) (q : Pair) : ℝ :=
  ∑ n ∈ range NA, unpacked k n * ∑ m ∈ range NR, cr k m * (localKin ww (av n) (dv m) q * term (av n) (dv m) q)

lemma phi_good (F : Facts) (k : ℕ) : Good ww (phi k) (tphi k) :=
  Good.sum _ _ fun _ => Good.sum _ _ fun _ => term_good _ (fun _ => ex_nn F _ _) (ex_nn F _ _)

lemma gather_sum {N M : ℕ} (s d : ℕ → ℕ) (f g : ℕ → ℝ) (hs : ∀ i < N, s i < M)
    (h : ∀ n < M, f n ≠ 0 → d n < N ∧ s (d n) = n) :
    ∑ i ∈ range N, (if d (s i) = i then f (s i) else 0) * g i = ∑ n ∈ range M, f n * g (d n) := by
  have e : ∀ i, (if d (s i) = i then f (s i) else 0) * g i ≠ 0 → d (s i) = i := fun i h => by by_contra k; /-> i : ℕ;  h : (if d (s i) = i then f (s i) else 0) * g i ≠ 0;  k : ¬d (s i) = i  ⊢ False -/ simp [k] at h
  refine sum_bij_ne_zero (fun i _ _ => s i) (fun i hi _ => mem_range.2 (hs i (mem_range.1 hi)))
    (fun i _ a j _ b k => by rw [← e i a, k, e j b]) (fun n hn z => ?_) fun i _ a => by simp [e i a]
  --> n : ℕ;  hn : n ∈ range M;  z : f n * g (d n) ≠ 0
  --> ⊢ ∃ a, ∃ (_ : a ∈ range N) (_ : (if d (s a) = a then f (s a) else 0) * g a ≠ 0), s a = n
  obtain ⟨a, b⟩ := h n (mem_range.1 hn) (left_ne_zero_of_mul z)
  --> a : d n < N;  b : s (d n) = n
  exact ⟨d n, mem_range.2 a, by rwa [b, if_pos rfl], b⟩

lemma QQ_eq (F : Facts) {t : ℕ} (ht : t < 5) (k : ℕ) {q : Pair} (h : Apart q) : QQ t k q = ∑ n ∈ range NA,
    unpacked k n * (xyz q * angK t w0 w1 w2 (av n 0) (av n 1) (av n 2) (xx 0 q) (xx 1 q) (xx 2 q) * ∏ i, xx i q ^ av n i) := by
  obtain ⟨-, -, -, -, -, -, ⟨S, D⟩, -⟩ := F
  --> S : ∀ i < NQ, ∀ d < 43, src i d < NA
  --> D : ∀ n < NA, ∀ d < 43, dst n d < NQ ∧ src (dst n d) d = n ∧ qe (dst n d) 0 + qe (dst n d) 1 ≤ qe (dst n d) 2 ∧ qe (dst n d) 0 + 1 = whole n 0 + d / 7 ∧ qe (dst n d) 1 + 1 = whole n 1 + d % 7 ∧ qe (dst n d) 2 = whole n 0 + whole n 1 + whole n 2 + 3 ∧ qe (dst n d) 3 = order n 0 ∧ qe (dst n d) 4 = order n 1 ∧ qe (dst n d) 5 = order n 2 ∨ ∀ t < 5, st n t d = 0
  let g := fun i => if qe i 0 + qe i 1 ≤ qe i 2 then mon (qe i 0) (qe i 1) (qe i 2 - (qe i 0 + qe i 1)) (qe i 3) (qe i 4) (qe i 5) q else 0
  have e : QQ t k q = ∑ d ∈ range 43, ∑ i ∈ range NQ, (if dst (src i d) d = i then st (src i d) t d * unpacked k (src i d) else 0) * g i := by
    rw [sum_comm]; refine sum_congr rfl fun i _ => ?_
    --> i : ℕ;  x✝ : i ∈ range NQ
    --> ⊢ qq i t k * mon (qe i 0) (qe i 1) (qe i 2 - (qe i 0 + qe i 1)) (qe i 3) (qe i 4) (qe i 5) q = ∑ x ∈ range 43, (if dst (src i x) x = i then st (src i x) t x * unpacked k (src i x) else 0) * g i
    by_cases u : qe i 0 + qe i 1 ≤ qe i 2 <;> simp only [qq, coefficient, g, u, gather, ↓reduceIte, sum_mul, ite_mul, zero_mul, mul_zero, sum_const_zero]
  rw [e, sum_congr rfl fun d hd => gather_sum (src · d) (dst · d) (fun n => st n t d * unpacked k n) g (fun i hi => S i hi d (mem_range.1 hd))
    fun n hn z => (D n hn d (mem_range.1 hd)).elim (fun h => ⟨h.1, h.2.1⟩) fun h => absurd (h t ht) (left_ne_zero_of_mul z), sum_comm]
  --> ⊢ ∑ y ∈ range NA, ∑ x ∈ range 43, st y t x * unpacked k y * g (dst y x) = …
  refine sum_congr rfl fun n hn => ?_
  --> n : ℕ;  hn : n ∈ range NA  ⊢ ∑ x ∈ range 43, st n t x * unpacked k n * g (dst n x) = …
  have x := h.xx 0; have y := h.xx 1; have z := h.xx 2
  --> x : 0 < xx 0 q;  y : 0 < xx 1 q;  z : 0 < xx 2 q
  trans (∑ d ∈ range 43, st n t d * (xx 0 q ^ (d / 7) * xx 1 q ^ (d % 7) * xx 2 q ^ 6 / xx 2 q ^ (d / 7 + d % 7))) *
    (unpacked k n * (∏ i, xx i q ^ av n i) / xyz q)
  --> ⊢ … = (∑ d ∈ range 43, st n t d * (xx 0 q ^ (d / 7) * xx 1 q ^ (d % 7) * xx 2 q ^ 6 / xx 2 q ^ (d / 7 + d % 7))) * ((unpacked k n * ∏ i, xx i q ^ av n i) / xyz q)
  · rw [sum_mul]; refine sum_congr rfl fun d hd => ?_
    --> d : ℕ;  hd : d ∈ range 43  ⊢ st n t d * unpacked k n * g (dst n d) = … * …
    rcases D n (mem_range.1 hn) d (mem_range.1 hd) with ⟨-, -, v, e0, e1, e2, e3, e4, e5⟩ | v
    swap; /-> v : ∀ t < 5, st n t d = 0 -/ · simp [v t ht]
    --> v : qe (dst n d) 0 + qe (dst n d) 1 ≤ qe (dst n d) 2;  e0 : qe (dst n d) 0 + 1 = whole n 0 + d / 7
    --> e1 : qe (dst n d) 1 + 1 = whole n 1 + d % 7
    --> e2 : qe (dst n d) 2 = whole n 0 + whole n 1 + whole n 2 + 3;  e3 : qe (dst n d) 3 = order n 0
    --> e4 : qe (dst n d) 4 = order n 1;  e5 : qe (dst n d) 5 = order n 2
    have sh : ∀ (i : Fin 3) {a b r s : ℕ} (l : ℕ), a + r = b + s → xx i q ^ ex a l = xx i q ^ ex b l * xx i q ^ s / xx i q ^ r := fun i a b r s l e => by
      --> i : Fin 3;  a b r s l : ℕ;  e : a + r = b + s
      --> ⊢ xx i q ^ ex a l = xx i q ^ ex b l * xx i q ^ s / xx i q ^ r
      rw [eq_div_iff (pow_pos (h.xx i) r).ne', ← rpow_add_natCast (h.xx i).ne', ← rpow_add_natCast (h.xx i).ne', ← ex_whole, ← ex_whole, e]
    simp only [g, if_pos v, mon, e3, e4, e5, Fin.prod_univ_three]
    --> ⊢ st n t d * unpacked k n * (xx 0 q ^ ex (qe (dst n d) 0) (order n 0) * xx 1 q ^ ex (qe (dst n d) 1) (order n 1) * xx 2 q ^ ex (qe (dst n d) 2 - (qe (dst n d) 0 + qe (dst n d) 1)) (order n 2)) = … * (unpacked k n * (xx 0 q ^ av n 0 * xx 1 q ^ av n 1 * xx 2 q ^ av n 2) / xyz q)
    rw [sh 0 _ e0, sh 1 _ e1, sh 2 _ (show qe (dst n d) 2 - (qe (dst n d) 0 + qe (dst n d) 1) + (d / 7 + d % 7 + 1) = whole n 2 + 6 by omega)]
    --> ⊢ st n t d * unpacked k n * (xx 0 q ^ ex (whole n 0) (order n 0) * xx 0 q ^ (d / 7) / xx 0 q ^ 1 * (xx 1 q ^ ex (whole n 1) (order n 1) * xx 1 q ^ (d % 7) / xx 1 q ^ 1) * (xx 2 q ^ ex (whole n 2) (order n 2) * xx 2 q ^ 6 / xx 2 q ^ (d / 7 + d % 7 + 1))) = …
    simp only [av, xyz, Fin.val_zero, Fin.val_one, Fin.val_two]; /-> ⊢ … = … * (unpacked k n * (xx 0 q ^ ex (whole n 0) (order n 0) * xx 1 q ^ ex (whole n 1) (order n 1) * xx 2 q ^ ex (whole n 2) (order n 2)) / (xx 0 q * xx 1 q * xx 2 q)) -/ ring
  --> ⊢ (∑ d ∈ range 43, st n t d * (xx 0 q ^ (d / 7) * xx 1 q ^ (d % 7) * xx 2 q ^ 6 / xx 2 q ^ (d / 7 + d % 7))) * ((unpacked k n * ∏ i, xx i q ^ av n i) / xyz q) = …
  · refine (congrArg (· * _) (stencil_eq t ht (av n 0) (av n 1) (av n 2) x.ne' y.ne' z.ne' (xx_sum h))).trans ?_
    --> ⊢ (xx 0 q * xx 1 q * xx 2 q) ^ 2 * … * ((unpacked k n * ∏ i, xx i q ^ av n i) / xyz q) = unpacked k n * (xyz q * angK t w0 w1 w2 (av n 0) (av n 1) (av n 2) (xx 0 q) (xx 1 q) (xx 2 q) * ∏ i, xx i q ^ av n i)
    simp only [xyz]; /-> ⊢ … * (… / (xx 0 q * xx 1 q * xx 2 q)) = unpacked k n * (xx 0 q * xx 1 q * xx 2 q * … * ∏ i, xx i q ^ av n i) -/ field_simp

lemma FF_eq (F : Facts) {t : ℕ} (ht : t < 5) (k : ℕ) {q : Pair} (h : Apart q) : FF t k q = ∑ n ∈ range NA, ∑ m ∈ range NR,
    unpacked k n * cr k m * xyz q * angK t w0 w1 w2 (av n 0) (av n 1) (av n 2) (xx 0 q) (xx 1 q) (xx 2 q) *
    ((radialFactor t 0 (dv m) + radialFactor t 1 (dv m) * per q + radialFactor t 2 (dv m) * per q ^ 2) / per q ^ 2) * term (av n) (dv m) q := by
  rw [FF, QQ_eq F ht k h, RR, sum_product, sum_mul_sum]
  --> ⊢ ∑ i ∈ range NA, ∑ j ∈ range NR, unpacked k i * (xyz q * angK t w0 w1 w2 (av i 0) (av i 1) (av i 2) (xx 0 q) (xx 1 q) (xx 2 q) * ∏ i_1, xx i_1 q ^ av i i_1) * ∑ y ∈ range 3, cr k (j, y).1 * rc t (j, y).1 (j, y).2 * (per q ^ ex (radial (j, y).1 0 + (j, y).2) (radial (j, y).1 1) * rexp (-per q / 2) / per q ^ 2) = …
  refine sum_congr rfl fun n _ => sum_congr rfl fun m _ => ?_
  --> n : ℕ;  x✝¹ : n ∈ range NA;  m : ℕ;  x✝ : m ∈ range NR
  --> ⊢ unpacked k n * (xyz q * … * ∏ i, xx i q ^ av n i) * ∑ y ∈ range 3, cr k (m, y).1 * rc t (m, y).1 (m, y).2 * (per q ^ ex (radial (m, y).1 0 + (m, y).2) (radial (m, y).1 1) * rexp (-per q / 2) / per q ^ 2) = unpacked k n * cr k m * xyz q * angK t w0 w1 w2 (av n 0) (av n 1) (av n 2) (xx 0 q) (xx 1 q) (xx 2 q) * … * term (av n) (dv m) q
  simp only [sum_range_succ, sum_range_zero, ex_whole, rpow_add h.per, rpow_natCast, term, rc, dv]; ring

lemma FF_kinds (F : Facts) (k : ℕ) {q : Pair} (h : Apart q) : FF 0 k q = xyz q * tphi k q - FF 1 k q - FF 2 k q ∧
    FF 3 k q = xyz q * phi k q ∧ FF 4 k q = (per q)⁻¹ * phi k q := by
  have x := h.xx 0; have y := h.xx 1; have z := h.xx 2; have s := h.per
  --> x : 0 < xx 0 q;  y : 0 < xx 1 q;  z : 0 < xx 2 q;  s : 0 < per q
  simp (disch := norm_num) only [FF_eq F _ k h, tphi, phi, mul_sum, ← sum_sub_distrib]
  refine ⟨?_, ?_, ?_⟩ <;> refine sum_congr rfl fun n _ => sum_congr rfl fun m _ => ?_
  --> n : ℕ;  x✝¹ : n ∈ range NA;  m : ℕ;  x✝ : m ∈ range NR  ⊢ (long)
  · rw [localKin_eq _ _ _ h]; simp [radialFactor, ww]; ring
  --> n : ℕ;  x✝¹ : n ∈ range NA;  m : ℕ;  x✝ : m ∈ range NR
  --> ⊢ unpacked k n * cr k m * xyz q * angK 3 w0 w1 w2 (av n 0) (av n 1) (av n 2) (xx 0 q) (xx 1 q) (xx 2 q) * ((radialFactor 3 0 (dv m) + radialFactor 3 1 (dv m) * per q + radialFactor 3 2 (dv m) * per q ^ 2) / per q ^ 2) * term (av n) (dv m) q = xyz q * (unpacked k n * (cr k m * term (av n) (dv m) q))
  · simp [radialFactor, angK]; /-> ⊢ unpacked k n * cr k m * xyz q * (per q ^ 2 / per q ^ 2) * term (av n) (dv m) q = … -/ field_simp
  --> n : ℕ;  x✝¹ : n ∈ range NA;  m : ℕ;  x✝ : m ∈ range NR
  --> ⊢ unpacked k n * cr k m * xyz q * angK 4 w0 w1 w2 (av n 0) (av n 1) (av n 2) (xx 0 q) (xx 1 q) (xx 2 q) * ((radialFactor 4 0 (dv m) + radialFactor 4 1 (dv m) * per q + radialFactor 4 2 (dv m) * per q ^ 2) / per q ^ 2) * term (av n) (dv m) q = (per q)⁻¹ * (unpacked k n * (cr k m * term (av n) (dv m) q))
  · simp [radialFactor, angK, xyz]; /-> ⊢ unpacked k n * cr k m * (xx 0 q * xx 1 q * xx 2 q) * ((xx 2 q)⁻¹ * ((xx 1 q)⁻¹ * (xx 0 q)⁻¹)) * (per q / per q ^ 2) * term (av n) (dv m) q = … -/ field_simp

def mom : (w a b c l m n : ℕ) → ℝ
  | 0, a, b, c, l, m, n => tri (ex a l) (ex b m) (ex c n)
  | w + 1, a, b, c, l, m, n => mom w a b c (l + 1) m n + mom w a b c l (m + 1) n + mom w a b c l m (n + 1)

def Gam (l i : ℕ) : ℝ := Gamma (ex i l + 1)

lemma has_mom (F : Facts) (w a b c l m n i L : ℕ) :
    Has (fun q => pot pp q ^ w * mon a b c l m n q * (per q ^ ex i L * exp (-per q) / per q ^ 6)) (mom w a b c l m n * Gam (L + w) i) := by
  induction w generalizing l m n L with
  --> ⊢ Has (fun q => pot pp q ^ 0 * mon a b c l m n q * …) (mom 0 a b c l m n * Gam (L + 0) i)
  | zero => simpa [mon, mom, Gam] using has_monomial (ex_nn F a l) (ex_nn F b m) (ex_nn F c n) (ex_nn F i L)
  | succ w ih =>
    --> ih : ∀ (l m n L : ℕ), Has (fun q => pot pp q ^ w * mon a b c l m n q * (per q ^ ex i L * rexp (-per q) / per q ^ 6)) (mom w a b c l m n * Gam (L + w) i)
    --> ⊢ Has (fun q => pot pp q ^ (w + 1) * mon a b c l m n q * …) (mom (w + 1) a b c l m n * Gam (L + (w + 1)) i)
    refine (((ih (l + 1) m n (L + 1)).add (ih l (m + 1) n (L + 1))).add (ih l m (n + 1) (L + 1))).congr (fun q h => ?_) (by
      --> ⊢ mom w a b c (l + 1) m n * Gam (L + 1 + w) i + mom w a b c l (m + 1) n * Gam (L + 1 + w) i + mom w a b c l m (n + 1) * Gam (L + 1 + w) i = mom (w + 1) a b c l m n * Gam (L + (w + 1)) i
      rw [mom, show L + 1 + w = L + (w + 1) by omega]; /-> ⊢ mom w a b c (l + 1) m n * Gam (L + (w + 1)) i + mom w a b c l (m + 1) n * Gam (L + (w + 1)) i + mom w a b c l m (n + 1) * Gam (L + (w + 1)) i = (mom w a b c (l + 1) m n + mom w a b c l (m + 1) n + mom w a b c l m (n + 1)) * Gam (L + (w + 1)) i -/ ring)
    --> q : Pair;  h : Apart q
    --> ⊢ pot pp q ^ w * mon a b c (l + 1) m n q * (per q ^ ex i (L + 1) * rexp (-per q) / per q ^ 6) + pot pp q ^ w * mon a b c l (m + 1) n q * (per q ^ ex i (L + 1) * rexp (-per q) / per q ^ 6) + pot pp q ^ w * mon a b c l m (n + 1) q * (per q ^ ex i (L + 1) * rexp (-per q) / per q ^ 6) = …
    have e : pot pp q = ∑ i, xx i q ^ pp * per q ^ pp :=
      sum_congr rfl fun i _ => by rw [← mul_rpow (h.xx i).le h.per.le, xx, div_mul_cancel₀ _ h.per.ne']
    rw [pow_succ (pot pp q)]; generalize pot pp q ^ w = P
    --> P : ℝ
    --> ⊢ P * mon a b c (l + 1) m n q * … + P * mon a b c l (m + 1) n q * … + P * mon a b c l m (n + 1) q * … = P * pot pp q * mon a b c l m n q * …
    simp only [e, mon, ex_succ, rpow_add (h.xx _), rpow_add h.per, Fin.sum_univ_three]; ring

def bil {ι : Type} (s t : Finset ι) (f g : ι → ℝ) (M : ι → ι → ℝ) : ℝ := ∑ i ∈ s, ∑ j ∈ t, f i * g j * M i j

def ANG (M : ℕ → ℕ → ℕ → ℕ → ℕ → ℕ → ℝ) (f g : ℕ → ℝ) : ℝ := bil (range NQ) (range NQ) f g fun i j =>
  M (qe i 0 + qe j 0) (qe i 1 + qe j 1) (qe i 2 + qe j 2) (qe i 3 + qe j 3) (qe i 4 + qe j 4) (qe i 5 + qe j 5)

def RAD (G : ℕ → ℕ → ℝ) (w t k s h : ℕ) : ℝ := bil (range NR ×ˢ range 3) (range NR ×ˢ range 3)
  (fun n => cr k n.1 * rc t n.1 n.2) (fun n => cr h n.1 * rc s n.1 n.2)
  fun n m => G (radial n.1 1 + radial m.1 1 + w) (radial n.1 0 + n.2 + (radial m.1 0 + m.2) + 2)

lemma has_four {ι κ : Type} {I : Finset ι} {A B : Finset κ} {P : Pair → ℝ} {f g : ι → Pair → ℝ} {u v : κ → Pair → ℝ} {x : ι → ι → ℝ} {y : κ → κ → ℝ}
    (H : ∀ i j n m, Has (fun q => P q * (f i q * g j q * (u n q * v m q))) (x i j * y n m)) :
    Has (fun q => P q * ((∑ i ∈ I, f i q) * ∑ n ∈ A, u n q) * ((∑ i ∈ I, g i q) * ∑ n ∈ B, v n q))
      ((∑ i ∈ I, ∑ j ∈ I, x i j) * ∑ n ∈ A, ∑ m ∈ B, y n m) := by
  refine (Has.sum I fun i => Has.sum I fun j => Has.sum A fun n => Has.sum B fun m => H i j n m).congr (fun q _ => ?_) ?_ <;>
    simp only [← mul_sum, ← sum_mul]
  --> q : Pair;  x✝ : Apart q
  --> ⊢ P q * (((∑ i ∈ I, f i q) * ∑ i ∈ I, g i q) * ((∑ i ∈ A, u i q) * ∑ i ∈ B, v i q)) = P q * ((∑ i ∈ I, f i q) * ∑ i ∈ A, u i q) * ((∑ i ∈ I, g i q) * ∑ i ∈ B, v i q)
  ring

def momD (w a b d l m n : ℕ) : ℝ := if a + b ≤ d then mom w a b (d - (a + b)) l m n else 0

lemma has_terms (F : Facts) (w a b l m : ℕ) (e f : ℕ → ℕ) (c0 c1 c2 c3 : ℝ) (he : ¬e 0 + e 1 ≤ e 2 → c0 = 0) (hf : ¬f 0 + f 1 ≤ f 2 → c1 = 0) :
    Has (fun q => pot pp q ^ w * (c0 * mon (e 0) (e 1) (e 2 - (e 0 + e 1)) (e 3) (e 4) (e 5) q * (c1 * mon (f 0) (f 1) (f 2 - (f 0 + f 1)) (f 3) (f 4) (f 5) q) *
      (c2 * (per q ^ ex a l * exp (-per q / 2) / per q ^ 2) * (c3 * (per q ^ ex b m * exp (-per q / 2) / per q ^ 2)))))
    (c0 * c1 * momD w (e 0 + f 0) (e 1 + f 1) (e 2 + f 2) (e 3 + f 3) (e 4 + f 4) (e 5 + f 5) * (c2 * c3 * Gam (l + m + w) (a + b + 2))) := by
  by_cases u : e 0 + e 1 ≤ e 2
  swap; /-> u : ¬e 0 + e 1 ≤ e 2 -/ · simp [Has, he u]
  --> u : e 0 + e 1 ≤ e 2
  by_cases v : f 0 + f 1 ≤ f 2
  swap; /-> v : ¬f 0 + f 1 ≤ f 2 -/ · simp [Has, hf v]
  --> v : f 0 + f 1 ≤ f 2
  rw [momD, if_pos (by omega), show e 2 + f 2 - (e 0 + f 0 + (e 1 + f 1)) = e 2 - (e 0 + e 1) + (f 2 - (f 0 + f 1)) by omega]
  --> ⊢ Has … (c0 * c1 * mom w (e 0 + f 0) (e 1 + f 1) (e 2 - (e 0 + e 1) + (f 2 - (f 0 + f 1))) (e 3 + f 3) (e 4 + f 4) (e 5 + f 5) * …)
  generalize e 2 - (e 0 + e 1) = r; generalize f 2 - (f 0 + f 1) = s
  --> r s : ℕ
  --> ⊢ Has (fun q => pot pp q ^ w * (c0 * mon (e 0) (e 1) r (e 3) (e 4) (e 5) q * (c1 * mon (f 0) (f 1) s (f 3) (f 4) (f 5) q) * …)) (c0 * c1 * mom w (e 0 + f 0) (e 1 + f 1) (r + s) (e 3 + f 3) (e 4 + f 4) (e 5 + f 5) * …)
  refine ((has_mom F w (e 0 + f 0) (e 1 + f 1) (r + s) (e 3 + f 3) (e 4 + f 4) (e 5 + f 5) (a + b + 2) (l + m)).smul
    (c0 * c1 * c2 * c3)).congr (fun q h => ?_) (by ring)
  --> q : Pair;  h : Apart q
  --> ⊢ c0 * c1 * c2 * c3 * (pot pp q ^ w * mon (e 0 + f 0) (e 1 + f 1) (r + s) (e 3 + f 3) (e 4 + f 4) (e 5 + f 5) q * (per q ^ ex (a + b + 2) (l + m) * rexp (-per q) / per q ^ 6)) = …
  have k : per q ^ ex (a + b + 2) (l + m) * exp (-per q) / per q ^ 6 = per q ^ ex a l * per q ^ ex b m * (exp (-per q / 2) * exp (-per q / 2)) / per q ^ 4 := by
    rw [← exp_add, add_halves, ex_whole _ 2, rpow_add_natCast h.per.ne', ex_add, rpow_add h.per, div_eq_div_iff (pow_pos h.per _).ne' (pow_pos h.per _).ne']; /-> ⊢ per q ^ ex a l * per q ^ ex b m * per q ^ 2 * rexp (-per q) * per q ^ 4 = per q ^ ex a l * per q ^ ex b m * rexp (-per q) * per q ^ 6 -/ ring
  simp only [k]; simp only [mon, ex_add, rpow_add (h.xx _)]; ring

lemma has_pair (F : Facts) (w t k s h : ℕ) :
    Has (fun q => pot pp q ^ w * FF t k q * FF s h q) (ANG (momD w) (qq · t k) (qq · s h) * RAD Gam w t k s h) := by
  unfold FF QQ RR ANG RAD bil
  refine has_four fun i j n m => ?_
  --> i j : ℕ;  n m : ℕ × ℕ  ⊢ (long)
  exact has_terms F w _ _ _ _ (qe i) (qe j) _ _ _ _ (fun h => if_neg h) fun h => if_neg h

end HP
end

/-! # The sums over the grid are the bilinear forms of the moments -/
noncomputable section
namespace HP
open Numerics Finset

lemma lagrange_coeff (x n u : ℕ) : lagrange x n u = (Lagrange.basis (range n) point x).coeff u := by
  induction n generalizing u with
  --> ⊢ lagrange x 0 u = (Lagrange.basis (range 0) point x).coeff u
  | zero => rw [lagrange]; /-> ⊢ (if 0 = 0 then if u = 0 then 1 else 0 else if 0 - 1 = x then lagrange x (0 - 1) u else ((if u = 0 then 0 else lagrange x (0 - 1) (u - 1)) - lagrange x (0 - 1) u * point (0 - 1)) / (point x - point (0 - 1))) = … -/ simp [Polynomial.coeff_one]
  | succ n ih =>
    --> ih : ∀ (u : ℕ), lagrange x n u = (Lagrange.basis (range n) point x).coeff u
    --> ⊢ lagrange x (n + 1) u = (Lagrange.basis (range (n + 1)) point x).coeff u
    rw [lagrange]; simp only [Nat.add_sub_cancel, ih, Nat.succ_ne_zero, if_false, range_add_one, Lagrange.basis]
    --> ⊢ (if n = x then (∏ j ∈ (range n).erase x, Lagrange.basisDivisor (point x) (point j)).coeff u else ((if u = 0 then 0 else (∏ j ∈ (range n).erase x, Lagrange.basisDivisor (point x) (point j)).coeff (u - 1)) - (∏ j ∈ (range n).erase x, Lagrange.basisDivisor (point x) (point j)).coeff u * point n) / (point x - point n)) = (∏ j ∈ (insert n (range n)).erase x, Lagrange.basisDivisor (point x) (point j)).coeff u
    by_cases h : n = x
    --> h : n = x
    · rw [if_pos h, h, erase_insert_eq_erase]
    --> h : ¬n = x
    rw [if_neg h, erase_insert_of_ne h, prod_insert (by simp), Lagrange.basisDivisor, mul_assoc, Polynomial.coeff_C_mul, sub_mul, Polynomial.coeff_sub, Polynomial.coeff_C_mul]
    --> ⊢ … = (point x - point n)⁻¹ * ((Polynomial.X * ∏ x_1 ∈ (range n).erase x, Lagrange.basisDivisor (point x) (point x_1)).coeff u - point n * (∏ x_1 ∈ (range n).erase x, Lagrange.basisDivisor (point x) (point x_1)).coeff u)
    cases u <;> simp <;> ring

lemma quadrature (M : ℕ → ℝ) {e : ℕ} (he : e < GG) : ∑ x ∈ range GG, point x ^ e * ∑ u ∈ range GG, lagrange x GG u * M u = M e := by
  have inj : Set.InjOn point (range GG) := fun a _ b _ h => by unfold point at h; /-> a : ℕ;  x✝¹ : a ∈ ↑(range GG);  b : ℕ;  x✝ : b ∈ ↑(range GG);  h : (↑a + 1 - ↑BB) / 8 = (↑b + 1 - ↑BB) / 8  ⊢ a = b -/ exact_mod_cast (by linarith : (a : ℝ) = b)
  have h := Lagrange.eq_interpolate (f := Polynomial.X ^ e) inj (by simpa using he)
  --> h : Polynomial.X ^ e = (Lagrange.interpolate (range GG) point) fun i => Polynomial.eval (point i) (Polynomial.X ^ e)
  have k : ∀ u, ∑ x ∈ range GG, point x ^ e * lagrange x GG u = if u = e then 1 else 0 := fun u => by
    --> u : ℕ  ⊢ ∑ x ∈ range GG, point x ^ e * lagrange x GG u = if u = e then 1 else 0
    rw [← Polynomial.coeff_X_pow, h, Lagrange.interpolate_apply, Polynomial.finsetSum_coeff]
    --> ⊢ … = ∑ b ∈ range GG, (Polynomial.C (Polynomial.eval (point b) (Polynomial.X ^ e)) * Lagrange.basis (range GG) point b).coeff u
    simp only [Polynomial.coeff_C_mul, lagrange_coeff, Polynomial.eval_pow, Polynomial.eval_X]
  simp only [mul_sum, ← mul_assoc]; rw [sum_comm]; /-> ⊢ ∑ y ∈ range GG, ∑ x ∈ range GG, point x ^ e * lagrange x GG y * M y = M e -/ simp [← sum_mul, k, he]

lemma weight_sum (w n : ℕ) {u v : ℕ} (hu : u < GG) (hv : v < GG) :
    ∑ z ∈ range GG ×ˢ range GG, point z.1 ^ u * (point z.2 ^ v * weight2 w z.1 z.2 n) = weight0 w n v u := by
  simp only [sum_product, ← mul_sum, weight2, quadrature _ hv]; /-> ⊢ ∑ x ∈ range GG, point x ^ u * weight1 w n x v = weight0 w n v u -/ exact quadrature _ hu

lemma sum_split (n B : ℕ) (f : ℕ → ℝ) : ∑ i ∈ range (n * B), f i = ∑ b ∈ range n, ∑ u ∈ range B, f (b * B + u) := by
  induction n with
  | zero => simp
  | succ n ih => rw [Nat.succ_mul, sum_range_add, ih, sum_range_succ]

def byHalves (x : ℕ) (f : ℕ → ℝ) : ℝ := ∑ u ∈ range HB, pw (Numerics.fold x) u * f (u * 2 + 0) +
  point x * ∑ u ∈ range HB, pw (Numerics.fold x) u * f (u * 2 + 1)

lemma halves (x : ℕ) (f : ℕ → ℝ) : byHalves x f = ∑ u ∈ range BB, point x ^ u * f u := by
  have e : ∀ u, pw (Numerics.fold x) u = point x ^ (2 * u) := fun u => by
    --> u : ℕ  ⊢ pw (Numerics.fold x) u = point x ^ (2 * u)
    rw [pw, pow_mul, pow_mul, Numerics.fold, point]; congr 1
    --> ⊢ (↑(x + 1 - BB + (BB - (x + 1))) / 8) ^ 2 = ((↑x + 1 - ↑BB) / 8) ^ 2
    rcases le_total (x + 1) BB with h | h <;> rw [Nat.sub_eq_zero_of_le h] <;> push_cast [h] <;> ring
  rw [byHalves, BB, sum_split, mul_sum, ← sum_add_distrib]
  --> ⊢ ∑ x_1 ∈ range HB, (pw (Numerics.fold x) x_1 * f (x_1 * 2 + 0) + point x * (pw (Numerics.fold x) x_1 * f (x_1 * 2 + 1))) = ∑ b ∈ range HB, ∑ u ∈ range 2, point x ^ (b * 2 + u) * f (b * 2 + u)
  exact sum_congr rfl fun u _ => by simp only [e, sum_range_succ, sum_range_zero]; /-> u : ℕ;  x✝ : u ∈ range HB  ⊢ point x ^ (2 * u) * f (u * 2 + 0) + point x * (point x ^ (2 * u) * f (u * 2 + 1)) = 0 + point x ^ (u * 2 + 0) * f (u * 2 + 0) + point x ^ (u * 2 + 1) * f (u * 2 + 1) -/ ring

def value (f : ℕ → ℝ) (x y b : ℕ) : ℝ := ∑ v ∈ range BB, point y ^ v * ∑ u ∈ range BB, point x ^ u * f ((b * BB + u) * BB + v)

lemma unfolded (v : ℕ) (B0 : 0 < BB) (Y : ℕ → ℝ) :
    ∑ a ∈ range BB, pw a (v / 2) * paired a (v % 2) (Y (BB - 1 + a)) (Y (BB - 1 - a)) = ∑ y ∈ range GG, point y ^ v * Y y := by
  obtain ⟨n, hn⟩ := Nat.exists_eq_add_one.2 B0
  --> n : ℕ;  hn : BB = n + 1
  rw [show GG = n + (n + 1) by unfold GG; omega, sum_range_add, hn, sum_range_succ', sum_range_succ' _ n, ← add_assoc,
    ← sum_range_reflect (fun y => point y ^ v * Y y), ← sum_add_distrib, Nat.add_sub_cancel]
  --> ⊢ ∑ k ∈ range n, pw (k + 1) (v / 2) * paired (k + 1) (v % 2) (Y (n + (k + 1))) (Y (n - (k + 1))) + pw 0 (v / 2) * paired 0 (v % 2) (Y (n + 0)) (Y (n - 0)) = ∑ x ∈ range n, (point (n - 1 - x) ^ v * Y (n - 1 - x) + point (n + (x + 1)) ^ v * Y (n + (x + 1))) + point (n + 0) ^ v * Y (n + 0)
  have e : ∀ t : ℝ, t ^ v = (t ^ 2) ^ (v / 2) * t ^ (v % 2) := fun t => by rw [← pow_mul, ← pow_add, Nat.div_add_mod]
  congr 1
  --> ⊢ ∑ k ∈ range n, pw (k + 1) (v / 2) * paired (k + 1) (v % 2) (Y (n + (k + 1))) (Y (n - (k + 1))) = ∑ x ∈ range n, (point (n - 1 - x) ^ v * Y (n - 1 - x) + point (n + (x + 1)) ^ v * Y (n + (x + 1)))
  · refine sum_congr rfl fun a ha => ?_
    --> a : ℕ;  ha : a ∈ range n
    --> ⊢ pw (a + 1) (v / 2) * paired (a + 1) (v % 2) (Y (n + (a + 1))) (Y (n - (a + 1))) = point (n - 1 - a) ^ v * Y (n - 1 - a) + point (n + (a + 1)) ^ v * Y (n + (a + 1))
    have p : point (n + (a + 1)) = (a + 1) / 8 := by rw [point, hn]; push_cast; /-> ⊢ (↑n + (↑a + 1) + 1 - (↑n + 1)) / 8 = (↑a + 1) / 8 -/ ring
    have q : point (n - (a + 1)) = -((a + 1) / 8) := by rw [point, hn, Nat.cast_sub (mem_range.1 ha)]; push_cast; /-> ⊢ (↑n - (↑a + 1) + 1 - (↑n + 1)) / 8 = -((↑a + 1) / 8) -/ ring
    rw [show n - 1 - a = n - (a + 1) by omega, p, q, e (-_), e (_ / _), neg_sq, pw, pow_mul]
    --> ⊢ ((↑(a + 1) / 8) ^ 2) ^ (v / 2) * … = (((↑a + 1) / 8) ^ 2) ^ (v / 2) * (-((↑a + 1) / 8)) ^ (v % 2) * Y (n - (a + 1)) + (((↑a + 1) / 8) ^ 2) ^ (v / 2) * ((↑a + 1) / 8) ^ (v % 2) * Y (n + (a + 1))
    rcases Nat.mod_two_eq_zero_or_one v with h | h <;> simp [paired, h] <;> ring
  --> ⊢ pw 0 (v / 2) * paired 0 (v % 2) (Y (n + 0)) (Y (n - 0)) = point (n + 0) ^ v * Y (n + 0)
  · rw [show point (n + 0) = 0 by simp [point, hn], e, pw, pow_mul]
    --> ⊢ ((↑0 / 8) ^ 2) ^ (v / 2) * … = (0 ^ 2) ^ (v / 2) * 0 ^ (v % 2) * Y (n + 0)
    rcases Nat.mod_two_eq_zero_or_one v with h | h <;> simp [paired, h]

lemma digits (a : ℕ) {r : ℕ} (h : r ∈ range BB) : (a * BB + r) / BB = a ∧ (a * BB + r) % BB = r :=
  have := mem_range.1 h; (Nat.div_mod_unique (by omega)).2 ⟨by ring, this⟩

def back1 (Y : ℕ → ℕ → ℝ) (c v x : ℕ) : ℝ :=
  if v < filled c 0 then ∑ a ∈ range BB, pw a (v / 2) * paired a (v % 2) (Y x (BB - 1 + a)) (Y x (BB - 1 - a)) else 0

lemma transposed (Y : ℕ → ℕ → ℝ) (c s h : ℕ) : ∑ z ∈ range GG ×ˢ range GG, Y z.1 z.2 * value (qq · s h) z.1 z.2 c =
    ∑ u ∈ range BB, ∑ v ∈ range (filled c u), (if v < filled c u then ∑ a ∈ range BB, pw a (u / 2) *
      paired a (u % 2) (back1 Y c v (BB - 1 + a)) (back1 Y c v (BB - 1 - a)) else 0) * coefficient s h ((c * BB + u) * BB + v) := by
  trans ∑ u ∈ range BB, ∑ v ∈ range BB, ∑ z ∈ range GG ×ˢ range GG, Y z.1 z.2 * (point z.2 ^ v * (point z.1 ^ u * qq ((c * BB + u) * BB + v) s h))
  --> ⊢ … = ∑ u ∈ range BB, ∑ v ∈ range BB, ∑ z ∈ range GG ×ˢ range GG, Y z.1 z.2 * (point z.2 ^ v * (point z.1 ^ u * qq ((c * BB + u) * BB + v) s h))
  · simp only [value, mul_sum]; rw [sum_comm, sum_congr rfl fun _ _ => sum_comm]; /-> ⊢ ∑ x ∈ range BB, ∑ y ∈ range BB, ∑ x_1 ∈ range GG ×ˢ range GG, Y x_1.1 x_1.2 * (point x_1.2 ^ x * (point x_1.1 ^ y * qq ((c * BB + y) * BB + x) s h)) = … -/ exact sum_comm
  --> ⊢ ∑ u ∈ range BB, ∑ v ∈ range BB, ∑ z ∈ range GG ×ˢ range GG, Y z.1 z.2 * (point z.2 ^ v * (point z.1 ^ u * qq ((c * BB + u) * BB + v) s h)) = …
  refine sum_congr rfl fun u hu => ?_
  --> u : ℕ;  hu : u ∈ range BB
  --> ⊢ ∑ v ∈ range BB, ∑ z ∈ range GG ×ˢ range GG, Y z.1 z.2 * (point z.2 ^ v * (point z.1 ^ u * qq ((c * BB + u) * BB + v) s h)) = ∑ v ∈ range (filled c u), (if v < filled c u then ∑ a ∈ range BB, pw a (u / 2) * paired a (u % 2) (back1 Y c v (BB - 1 + a)) (back1 Y c v (BB - 1 - a)) else 0) * coefficient s h ((c * BB + u) * BB + v)
  have B0 : 0 < BB := Nat.zero_lt_of_lt (mem_range.1 hu)
  rw [← sum_subset (range_mono (min_le_left _ _ : filled c u ≤ BB)) fun v hv n => by
    --> v : ℕ;  hv : v ∈ range BB;  n : v ∉ range (min BB (block c 2 + 1 - (block c 0 + u + block c 1)))
    --> ⊢ ∑ z ∈ range GG ×ˢ range GG, Y z.1 z.2 * (point z.2 ^ v * (point z.1 ^ u * qq ((c * BB + u) * BB + v) s h)) = 0
    rw [qq, coefficient, if_neg]; /-> ⊢ ∑ z ∈ range GG ×ˢ range GG, Y z.1 z.2 * (point z.2 ^ v * (point z.1 ^ u * 0)) = 0 -/ · simp
    --> ⊢ ¬qe ((c * BB + u) * BB + v) 0 + qe ((c * BB + u) * BB + v) 1 ≤ qe ((c * BB + u) * BB + v) 2
    simp [qe, digits _ hu, digits _ hv]; simp [filled] at n hv; /-> n : v < BB → block c 2 < v + (block c 0 + u + block c 1);  hv : v < BB  ⊢ block c 2 < block c 0 + u + (block c 1 + v) -/ omega]
  --> ⊢ ∑ x ∈ range (min BB (block c 2 + 1 - (block c 0 + u + block c 1))), ∑ z ∈ range GG ×ˢ range GG, Y z.1 z.2 * (point z.2 ^ x * (point z.1 ^ u * qq ((c * BB + u) * BB + x) s h)) = …
  refine sum_congr rfl fun v hv => ?_
  --> v : ℕ;  hv : v ∈ range (filled c u)
  --> ⊢ ∑ z ∈ range GG ×ˢ range GG, Y z.1 z.2 * (point z.2 ^ v * (point z.1 ^ u * qq ((c * BB + u) * BB + v) s h)) = …
  replace hv : v < filled c u := mem_range.1 hv
  have h0 : v < filled c 0 := by unfold filled at hv ⊢; /-> hv : v < min BB (block c 2 + 1 - (block c 0 + u + block c 1))  ⊢ v < min BB (block c 2 + 1 - (block c 0 + 0 + block c 1)) -/ omega
  rw [if_pos hv, unfolded u B0]
  --> ⊢ … = (∑ y ∈ range GG, point y ^ u * back1 Y c v y) * …
  simp only [back1, if_pos h0, unfolded v B0, sum_product, mul_sum, sum_mul, qq]
  --> ⊢ ∑ x ∈ range GG, ∑ x_1 ∈ range GG, Y x x_1 * (point x_1 ^ v * (point x ^ u * …)) = ∑ x ∈ range GG, ∑ i ∈ range GG, point x ^ u * (point i ^ v * Y x i) * coefficient s h ((c * BB + u) * BB + v)
  exact sum_congr rfl fun _ _ => sum_congr rfl fun _ _ => by ring

def gridForm (w : ℕ) (f g : ℕ → ℝ) : ℝ := ∑ c ∈ range NB, ∑ z ∈ range GG ×ˢ range GG,
  (∑ b ∈ range NB, weight2 w z.1 z.2 (key c b) * value f z.1 z.2 b) * value g z.1 z.2 c

lemma row_value (j k : ℕ) : row j k = ∑ h ∈ range KK, ∑ s ∈ range (jobCount j),
    if jobStart j k ≤ h then radialGram k j s h * gridForm (jobPower j) (qq · (jobKind j) k) (qq · (3 - s) h) else 0 := by
  refine sum_congr rfl fun h _ => sum_congr rfl fun s _ => if_congr .rfl (congrArg _ (sum_congr rfl fun c _ => ?_)) rfl
  --> h : ℕ;  x✝² : h ∈ range KK;  s : ℕ;  x✝¹ : s ∈ range (jobCount j);  c : ℕ;  x✝ : c ∈ range NB
  --> ⊢ (long)
  refine (transposed (fun x y => ∑ b ∈ range NB, weight2 (jobPower j) x y (key c b) *
    byHalves y fun v => byHalves x fun u => coefficient (jobKind j) k ((b * BB + u) * BB + v)) c (3 - s) h).symm.trans ?_
  --> ⊢ ∑ z ∈ range GG ×ˢ range GG, (∑ b ∈ range NB, weight2 (jobPower j) z.1 z.2 (key c b) * byHalves z.2 fun v => byHalves z.1 fun u => coefficient (jobKind j) k ((b * BB + u) * BB + v)) * value (fun x => qq x (3 - s) h) z.1 z.2 c = ∑ z ∈ range GG ×ˢ range GG, (∑ b ∈ range NB, weight2 (jobPower j) z.1 z.2 (key c b) * value (fun x => qq x (jobKind j) k) z.1 z.2 b) * value (fun x => qq x (3 - s) h) z.1 z.2 c
  simp only [halves, value, qq]

lemma flatten (x y : ℕ) (W f : ℕ → ℝ) : ∑ b ∈ range NB, W b * value f x y b =
    ∑ i ∈ range NQ, W (i / BB / BB) * (point y ^ (i % BB) * (point x ^ (i / BB % BB) * f i)) := by
  rw [NQ, sum_split, sum_split]; unfold value
  --> ⊢ ∑ b ∈ range NB, W b * ∑ v ∈ range BB, point y ^ v * ∑ u ∈ range BB, point x ^ u * f ((b * BB + u) * BB + v) = ∑ b ∈ range NB, ∑ u ∈ range BB, ∑ u_1 ∈ range BB, W (((b * BB + u) * BB + u_1) / BB / BB) * (point y ^ (((b * BB + u) * BB + u_1) % BB) * (point x ^ (((b * BB + u) * BB + u_1) / BB % BB) * f ((b * BB + u) * BB + u_1)))
  refine sum_congr rfl fun b _ => ?_
  --> b : ℕ;  x✝ : b ∈ range NB
  --> ⊢ W b * ∑ v ∈ range BB, point y ^ v * ∑ u ∈ range BB, point x ^ u * f ((b * BB + u) * BB + v) = ∑ u ∈ range BB, ∑ u_1 ∈ range BB, W (((b * BB + u) * BB + u_1) / BB / BB) * (point y ^ (((b * BB + u) * BB + u_1) % BB) * (point x ^ (((b * BB + u) * BB + u_1) / BB % BB) * f ((b * BB + u) * BB + u_1)))
  simp only [mul_sum]; rw [sum_comm]
  --> ⊢ ∑ y_1 ∈ range BB, ∑ x_1 ∈ range BB, W b * (point y ^ x_1 * (point x ^ y_1 * f ((b * BB + y_1) * BB + x_1))) = …
  exact sum_congr rfl fun u hu => sum_congr rfl fun v hv => by simp only [digits _ hu, digits _ hv]

lemma gridForm_eq (F : Facts) (w : ℕ) (f g : ℕ → ℝ) : gridForm w f g = ANG (byDegree w) f g := by
  obtain ⟨-, -, -, -, -, -, -, -, ⟨K, -⟩, -⟩ := F
  --> K : ∀ b < NB, ∀ c < NB, key b c < NK ∧ ∀ i < 6, keyed (key b c) i = block b i + block c i
  rw [gridForm, sum_comm]; simp only [flatten]
  --> ⊢ ∑ x ∈ range GG ×ˢ range GG, ∑ i ∈ range NQ, (∑ i_1 ∈ range NQ, weight2 w x.1 x.2 (key (i / BB / BB) (i_1 / BB / BB)) * (point x.2 ^ (i_1 % BB) * (point x.1 ^ (i_1 / BB % BB) * f i_1))) * (point x.2 ^ (i % BB) * (point x.1 ^ (i / BB % BB) * g i)) = ANG (byDegree w) f g
  rw [sum_comm, ANG, bil, sum_comm (s := range NQ) (t := range NQ)]
  --> ⊢ ∑ y ∈ range NQ, ∑ x ∈ range GG ×ˢ range GG, (∑ i ∈ range NQ, weight2 w x.1 x.2 (key (y / BB / BB) (i / BB / BB)) * (point x.2 ^ (i % BB) * (point x.1 ^ (i / BB % BB) * f i))) * (point x.2 ^ (y % BB) * (point x.1 ^ (y / BB % BB) * g y)) = ∑ y ∈ range NQ, ∑ x ∈ range NQ, f x * g y * byDegree w (qe x 0 + qe y 0) (qe x 1 + qe y 1) (qe x 2 + qe y 2) (qe x 3 + qe y 3) (qe x 4 + qe y 4) (qe x 5 + qe y 5)
  refine sum_congr rfl fun i hi => ?_
  --> i : ℕ;  hi : i ∈ range NQ
  --> ⊢ ∑ x ∈ range GG ×ˢ range GG, (∑ i_1 ∈ range NQ, weight2 w x.1 x.2 (key (i / BB / BB) (i_1 / BB / BB)) * (point x.2 ^ (i_1 % BB) * (point x.1 ^ (i_1 / BB % BB) * f i_1))) * (point x.2 ^ (i % BB) * (point x.1 ^ (i / BB % BB) * g i)) = ∑ x ∈ range NQ, f x * g i * byDegree w (qe x 0 + qe i 0) (qe x 1 + qe i 1) (qe x 2 + qe i 2) (qe x 3 + qe i 3) (qe x 4 + qe i 4) (qe x 5 + qe i 5)
  simp only [sum_mul]; rw [sum_comm]
  --> ⊢ ∑ y ∈ range NQ, ∑ x ∈ range GG ×ˢ range GG, weight2 w x.1 x.2 (key (i / BB / BB) (y / BB / BB)) * (point x.2 ^ (y % BB) * (point x.1 ^ (y / BB % BB) * f y)) * … = …
  refine sum_congr rfl fun m hm => ?_
  --> m : ℕ;  hm : m ∈ range NQ
  --> ⊢ ∑ x ∈ range GG ×ˢ range GG, weight2 w x.1 x.2 (key (i / BB / BB) (m / BB / BB)) * (point x.2 ^ (m % BB) * (point x.1 ^ (m / BB % BB) * f m)) * … = f m * g i * byDegree w (qe m 0 + qe i 0) (qe m 1 + qe i 1) (qe m 2 + qe i 2) (qe m 3 + qe i 3) (qe m 4 + qe i 4) (qe m 5 + qe i 5)
  have B0 : 0 < BB := Nat.pos_of_ne_zero fun h => by simp [NQ, h] at hi
  have lt : ∀ i ∈ range NQ, i / BB / BB < NB := fun i h => by rwa [Nat.div_lt_iff_lt_mul B0, Nat.div_lt_iff_lt_mul B0, ← mem_range]
  have G : ∀ a b, a % BB + b % BB < GG := fun a b => by have := a.mod_lt B0; have := b.mod_lt B0; unfold GG; /-> a b : ℕ;  this✝ : a % BB < BB;  this : b % BB < BB  ⊢ a % BB + b % BB < 2 * BB - 1 -/ omega
  have e := (K _ (lt i hi) _ (lt m hm)).2
  --> e : ∀ i_1 < 6, keyed (key (i / BB / BB) (m / BB / BB)) i_1 = block (i / BB / BB) i_1 + block (m / BB / BB) i_1
  trans f m * g i * weight0 w (key (i / BB / BB) (m / BB / BB)) (i % BB + m % BB) (i / BB % BB + m / BB % BB)
  --> ⊢ … = f m * g i * weight0 w (key (i / BB / BB) (m / BB / BB)) (i % BB + m % BB) (i / BB % BB + m / BB % BB)
  · rw [← weight_sum _ _ (G _ _) (G _ _), mul_sum]; /-> ⊢ … = ∑ i_1 ∈ range GG ×ˢ range GG, f m * g i * (point i_1.1 ^ (i / BB % BB + m / BB % BB) * (point i_1.2 ^ (i % BB + m % BB) * weight2 w i_1.1 i_1.2 (key (i / BB / BB) (m / BB / BB)))) -/ exact sum_congr rfl fun z _ => by ring
  --> ⊢ f m * g i * weight0 w (key (i / BB / BB) (m / BB / BB)) (i % BB + m % BB) (i / BB % BB + m / BB % BB) = …
  · rw [weight0]; /-> ⊢ f m * g i * byDegree w (keyed (key (i / BB / BB) (m / BB / BB)) 0 + (i / BB % BB + m / BB % BB)) (keyed (key (i / BB / BB) (m / BB / BB)) 1 + (i % BB + m % BB)) (keyed (key (i / BB / BB) (m / BB / BB)) 2) (keyed (key (i / BB / BB) (m / BB / BB)) 3) (keyed (key (i / BB / BB) (m / BB / BB)) 4) (keyed (key (i / BB / BB) (m / BB / BB)) 5) = … -/ congr 2 <;> rw [e _ (by norm_num)] <;> simp [qe] <;> omega

lemma row_eq (F : Facts) (j k : ℕ) : row j k = ∑ h ∈ range KK, ∑ s ∈ range (jobCount j),
    radialGram k j s h * ANG (byDegree (jobPower j)) (qq · (jobKind j) k) (qq · (3 - s) h) := by
  rw [row_value]; refine sum_congr rfl fun h _ => sum_congr rfl fun s _ => ?_
  --> h : ℕ;  x✝¹ : h ∈ range KK;  s : ℕ;  x✝ : s ∈ range (jobCount j)
  --> ⊢ (if jobStart j k ≤ h then radialGram k j s h * gridForm (jobPower j) (fun x => qq x (jobKind j) k) fun x => qq x (3 - s) h else 0) = …
  split_ifs with c
  --> c : jobStart j k ≤ h  ⊢ (radialGram k j s h * …) = …
  · rw [gridForm_eq F]
  --> c : ¬jobStart j k ≤ h
  --> ⊢ 0 = radialGram k j s h * ANG (byDegree (jobPower j)) (fun x => qq x (jobKind j) k) fun x => qq x (3 - s) h
  · rw [radialGram, if_neg fun x => c x.2, zero_mul]

end HP
end

/-! # The effect of truncating the series for the beta and gamma functions -/
noncomputable section
namespace HP
open Real Numerics Finset

lemma epsA_pos : 0 < epsA := by unfold epsA; /-> ⊢ 0 < 1 / 2 ^ size 14 -/ positivity
lemma epsR_pos : 0 < epsR := by unfold epsR; /-> ⊢ 0 < 1 / 2 ^ size 15 -/ positivity
lemma epsA_le : epsA ≤ 1 := div_le_one_of_le₀ (one_le_pow₀ one_le_two) (by positivity)

lemma hp_eq (i l : ℕ) : hp i l = (1 / 2) ^ (ex i l + 2) := by
  rw [hp, halfPower, powr_eq (by norm_num), ← rpow_natCast, ← rpow_add (by norm_num), ex, add_assoc]

lemma back_error (F : Facts) (l m k : ℕ) (hk : k ≤ TT) : |hh (ex (TT - k) l) (ex 0 m) - back l m k| ≤ backError l m k := by
  induction k with
  | zero =>
    --> hk : 0 ≤ TT  ⊢ |hh (ex (TT - 0) l) (ex 0 m) - back l m 0| ≤ backError l m 0
    rw [back, backError, if_pos rfl, if_pos rfl, sub_zero, abs_of_nonneg (hh_nn _ _), ← rpow_natCast]
    --> ⊢ hh (ex (TT - 0) l) (ex 0 m) ≤ (1 / 2) ^ ↑TT
    exact (hh_le (ex_nn F _ _) (ex_nn F _ _)).trans (rpow_le_rpow_of_exponent_ge (by norm_num) (by norm_num) (by simpa [ex] using ex_nn F 0 l))
  | succ k ih =>
    --> ih : k ≤ TT → |hh (ex (TT - k) l) (ex 0 m) - back l m k| ≤ backError l m k;  hk : k + 1 ≤ TT
    --> ⊢ |hh (ex (TT - (k + 1)) l) (ex 0 m) - back l m (k + 1)| ≤ backError l m (k + 1)
    have h := ih (by omega)
    --> h : |hh (ex (TT - k) l) (ex 0 m) - back l m k| ≤ backError l m k
    rw [back, backError, if_neg k.succ_ne_zero, if_neg k.succ_ne_zero, Nat.add_sub_cancel, hp_eq]
    --> ⊢ |hh (ex (TT - (k + 1)) l) (ex 0 m) - ((1 / 2) ^ (ex (TT - (k + 1)) (l + m) + 2) + (ex (TT - (k + 1)) (l + m) + 2) * back l m k) / (ex (TT - (k + 1)) l + 1)| ≤ (ex (TT - (k + 1)) (l + m) + 2) / (ex (TT - (k + 1)) l + 1) * backError l m k
    rw [show TT - k = TT - (k + 1) + 1 by omega, ex_whole, Nat.cast_one] at h
    --> h : |hh (ex (TT - (k + 1)) l + 1) (ex 0 m) - back l m k| ≤ backError l m k
    generalize TT - (k + 1) = i at h
    --> i : ℕ;  h : |hh (ex i l + 1) (ex 0 m) - back l m k| ≤ backError l m k
    --> ⊢ |hh (ex i l) (ex 0 m) - ((1 / 2) ^ (ex i (l + m) + 2) + (ex i (l + m) + 2) * back l m k) / (ex i l + 1)| ≤ (ex i (l + m) + 2) / (ex i l + 1) * backError l m k
    have a := ex_nn F i l; have b := ex_nn F 0 m
    --> a : 0 ≤ ex i l;  b : 0 ≤ ex 0 m
    rw [(hh_rec a b).1, show ex i (l + m) = _ from ex_add i 0 l m, ← sub_div, add_sub_add_left_eq_sub, ← mul_sub, mul_div_right_comm, abs_mul, abs_of_pos (by positivity)]
    --> ⊢ (ex i l + ex 0 m + 2) / (ex i l + 1) * |hh (ex i l + 1) (ex 0 m) - back l m k| ≤ (ex i l + ex 0 m + 2) / (ex i l + 1) * backError l m k
    gcongr

lemma beta_error (F : Facts) {l m : ℕ} (hl : l + m < NL) (i j : ℕ) (h : i + j < reach (l + m)) :
    |hh (ex i l) (ex j m) - beta l m i j| ≤ epsA := by
  induction j with
  | zero =>
    --> h : i + 0 < reach (l + m)  ⊢ |hh (ex i l) (ex 0 m) - beta l m i 0| ≤ epsA
    obtain ⟨a, b⟩ := F.2.2.2.1 l (by omega) m (by omega) i h
    --> a : i ≤ TT;  b : backError l m (TT - i) ≤ epsA
    rw [beta, if_neg (by omega), if_pos rfl]
    --> ⊢ |hh (ex i l) (ex 0 m) - back l m (TT - i)| ≤ epsA
    simpa only [Nat.sub_sub_self a] using (back_error F l m (TT - i) (by omega)).trans b
  | succ j ih =>
    --> ih : i + j < reach (l + m) → |hh (ex i l) (ex j m) - beta l m i j| ≤ epsA
    --> h : i + (j + 1) < reach (l + m)  ⊢ |hh (ex i l) (ex (j + 1) m) - beta l m i (j + 1)| ≤ epsA
    have a := ex_nn F i l; have b := ex_nn F j m
    --> a : 0 ≤ ex i l;  b : 0 ≤ ex j m
    rw [beta, if_neg (by omega), if_neg j.succ_ne_zero, Nat.add_sub_cancel, hp_eq, ex_add, ex_whole, Nat.cast_one, (hh_rec a b).2,
      ← sub_div, add_sub_add_left_eq_sub, ← mul_sub, mul_div_right_comm, abs_mul, abs_of_pos (by positivity)]
    --> ⊢ (ex j m + 1) / (ex i l + ex j m + 2) * |hh (ex i l) (ex j m) - beta l m i j| ≤ epsA
    exact (mul_le_of_le_one_left (abs_nonneg _) (div_le_one_of_le₀ (by linarith) (by positivity))).trans (ih (by omega))

lemma abs_mul_le {x y a b : ℝ} (h : |x| ≤ a) (k : |y| ≤ b) : |x * y| ≤ a * b := by
  rw [abs_mul]; exact mul_le_mul h k (abs_nonneg _) ((abs_nonneg _).trans h)

lemma moment_error (F : Facts) (w a b c l m n : ℕ) (h : ∀ s ≤ l + m + n + w, s < NL ∧ a + b + c + 1 < reach s) :
    |mom w a b c l m n| ≤ 6 * 3 ^ w ∧ |mom w a b c l m n - moment w a b c l m n| ≤ 18 * 3 ^ w * epsA := by
  induction w generalizing l m n with
  | zero =>
    --> h : ∀ s ≤ l + m + n + 0, s < NL ∧ a + b + c + 1 < reach s
    --> ⊢ |mom 0 a b c l m n| ≤ 6 * 3 ^ 0 ∧ |mom 0 a b c l m n - moment 0 a b c l m n| ≤ 18 * 3 ^ 0 * epsA
    have B : ∀ i j s t, i + j ≤ a + b + c + 1 → s + t ≤ l + m + n → |hh (ex i s) (ex j t)| ≤ 1 ∧ |hh (ex i s) (ex j t) - beta s t i j| ≤ epsA :=
      fun i j s t x y => ⟨hh_abs (ex_nn F _ _) (ex_nn F _ _), beta_error F (h _ y).1 i j (x.trans_lt (h _ y).2)⟩
    have P : ∀ {x x' y y' z z' : ℝ}, |x| ≤ 1 ∧ |x - x'| ≤ epsA → |y| ≤ 1 ∧ |y - y'| ≤ epsA → |z| ≤ 1 ∧ |z - z'| ≤ epsA →
        |(x + y) * z| ≤ 2 ∧ |(x + y) * z - (x' + y') * z'| ≤ 6 * epsA := fun {x x' y y' z z'} X Y Z => by
      --> x x' y y' z z' : ℝ;  X : |x| ≤ 1 ∧ |x - x'| ≤ epsA;  Y : |y| ≤ 1 ∧ |y - y'| ≤ epsA
      --> Z : |z| ≤ 1 ∧ |z - z'| ≤ epsA  ⊢ |(x + y) * z| ≤ 2 ∧ |(x + y) * z - (x' + y') * z'| ≤ 6 * epsA
      have s : |x + y| ≤ 2 := by linarith [abs_add_le x y]
      have t : |z'| ≤ 2 := by linarith [abs_sub_abs_le_abs_sub z' z, abs_sub_comm z z', epsA_le]
      refine ⟨by linarith [abs_mul_le s Z.1], ?_⟩
      --> ⊢ |(x + y) * z - (x' + y') * z'| ≤ 6 * epsA
      rw [show (x + y) * z - (x' + y') * z' = (x + y) * (z - z') + (x - x') * z' + (y - y') * z' by ring]
      --> ⊢ |(x + y) * (z - z') + (x - x') * z' + (y - y') * z'| ≤ 6 * epsA
      exact (abs_add_three _ _ _).trans (by linarith [abs_mul_le s Z.2, abs_mul_le X.2 t, abs_mul_le Y.2 t])
    have p := P (B b c m n (by omega) (by omega)) (B c b n m (by omega) (by omega)) (B a (b + c + 1) l (m + n) (by omega) (by omega))
    --> p : |(hh (ex b m) (ex c n) + hh (ex c n) (ex b m)) * hh (ex a l) (ex (b + c + 1) (m + n))| ≤ 2 ∧ |(hh (ex b m) (ex c n) + hh (ex c n) (ex b m)) * hh (ex a l) (ex (b + c + 1) (m + n)) - (beta m n b c + beta n m c b) * beta l (m + n) a (b + c + 1)| ≤ 6 * epsA
    have q := P (B a c l n (by omega) (by omega)) (B c a n l (by omega) (by omega)) (B (a + c + 1) b (l + n) m (by omega) (by omega))
    --> q : |(hh (ex a l) (ex c n) + hh (ex c n) (ex a l)) * hh (ex (a + c + 1) (l + n)) (ex b m)| ≤ 2 ∧ |(hh (ex a l) (ex c n) + hh (ex c n) (ex a l)) * hh (ex (a + c + 1) (l + n)) (ex b m) - (beta l n a c + beta n l c a) * beta (l + n) m (a + c + 1) b| ≤ 6 * epsA
    have r := P (B a b l m (by omega) (by omega)) (B b a m l (by omega) (by omega)) (B (a + b + 1) c (l + m) n (by omega) (by omega))
    --> r : |(hh (ex a l) (ex b m) + hh (ex b m) (ex a l)) * hh (ex (a + b + 1) (l + m)) (ex c n)| ≤ 2 ∧ |(hh (ex a l) (ex b m) + hh (ex b m) (ex a l)) * hh (ex (a + b + 1) (l + m)) (ex c n) - (beta l m a b + beta m l b a) * beta (l + m) n (a + b + 1) c| ≤ 6 * epsA
    rw [ex_whole _ 1, ex_add, Nat.cast_one, abs_le, abs_le] at p q r
    --> p : (-2 ≤ … * hh (ex a l) (ex b m + ex c n + 1) ∧ … * hh (ex a l) (ex b m + ex c n + 1) ≤ 2) ∧ -(6 * epsA) ≤ (hh (ex b m) (ex c n) + hh (ex c n) (ex b m)) * hh (ex a l) (ex b m + ex c n + 1) - … ∧ (hh (ex b m) (ex c n) + hh (ex c n) (ex b m)) * hh (ex a l) (ex b m + ex c n + 1) - (beta m n b c + beta n m c b) * beta l (m + n) a (b + c + 1) ≤ 6 * epsA
    --> q : (-2 ≤ … * hh (ex a l + ex c n + 1) (ex b m) ∧ … * hh (ex a l + ex c n + 1) (ex b m) ≤ 2) ∧ -(6 * epsA) ≤ (hh (ex a l) (ex c n) + hh (ex c n) (ex a l)) * hh (ex a l + ex c n + 1) (ex b m) - … ∧ (hh (ex a l) (ex c n) + hh (ex c n) (ex a l)) * hh (ex a l + ex c n + 1) (ex b m) - (beta l n a c + beta n l c a) * beta (l + n) m (a + c + 1) b ≤ 6 * epsA
    --> r : (-2 ≤ … * hh (ex a l + ex b m + 1) (ex c n) ∧ … * hh (ex a l + ex b m + 1) (ex c n) ≤ 2) ∧ -(6 * epsA) ≤ (hh (ex a l) (ex b m) + hh (ex b m) (ex a l)) * hh (ex a l + ex b m + 1) (ex c n) - … ∧ (hh (ex a l) (ex b m) + hh (ex b m) (ex a l)) * hh (ex a l + ex b m + 1) (ex c n) - (beta l m a b + beta m l b a) * beta (l + m) n (a + b + 1) c ≤ 6 * epsA
    rw [moment, if_pos rfl, mom, tri, triangle, abs_le, abs_le]
    refine ⟨⟨?_, ?_⟩, ?_, ?_⟩ <;> linarith [p.1.1, p.1.2, p.2.1, p.2.2, q.1.1, q.1.2, q.2.1, q.2.2, r.1.1, r.1.2, r.2.1, r.2.2]
  | succ w ih =>
    --> ih : ∀ (l m n : ℕ), (∀ s ≤ l + m + n + w, s < NL ∧ a + b + c + 1 < reach s) → |mom w a b c l m n| ≤ 6 * 3 ^ w ∧ |mom w a b c l m n - moment w a b c l m n| ≤ 18 * 3 ^ w * epsA
    --> h : ∀ s ≤ l + m + n + (w + 1), s < NL ∧ a + b + c + 1 < reach s
    --> ⊢ |mom (w + 1) a b c l m n| ≤ 6 * 3 ^ (w + 1) ∧ |mom (w + 1) a b c l m n - moment (w + 1) a b c l m n| ≤ 18 * 3 ^ (w + 1) * epsA
    have p := ih (l + 1) m n fun s _ => h s (by omega)
    --> p : |mom w a b c (l + 1) m n| ≤ 6 * 3 ^ w ∧ |mom w a b c (l + 1) m n - moment w a b c (l + 1) m n| ≤ 18 * 3 ^ w * epsA
    have q := ih l (m + 1) n fun s _ => h s (by omega)
    --> q : |mom w a b c l (m + 1) n| ≤ 6 * 3 ^ w ∧ |mom w a b c l (m + 1) n - moment w a b c l (m + 1) n| ≤ 18 * 3 ^ w * epsA
    have r := ih l m (n + 1) fun s _ => h s (by omega)
    --> r : |mom w a b c l m (n + 1)| ≤ 6 * 3 ^ w ∧ |mom w a b c l m (n + 1) - moment w a b c l m (n + 1)| ≤ 18 * 3 ^ w * epsA
    rw [abs_le, abs_le] at p q r
    --> p : (-(6 * 3 ^ w) ≤ mom w a b c (l + 1) m n ∧ mom w a b c (l + 1) m n ≤ 6 * 3 ^ w) ∧ -(18 * 3 ^ w * epsA) ≤ … ∧ mom w a b c (l + 1) m n - moment w a b c (l + 1) m n ≤ 18 * 3 ^ w * epsA
    --> q : (-(6 * 3 ^ w) ≤ mom w a b c l (m + 1) n ∧ mom w a b c l (m + 1) n ≤ 6 * 3 ^ w) ∧ -(18 * 3 ^ w * epsA) ≤ … ∧ mom w a b c l (m + 1) n - moment w a b c l (m + 1) n ≤ 18 * 3 ^ w * epsA
    --> r : (-(6 * 3 ^ w) ≤ mom w a b c l m (n + 1) ∧ mom w a b c l m (n + 1) ≤ 6 * 3 ^ w) ∧ -(18 * 3 ^ w * epsA) ≤ … ∧ mom w a b c l m (n + 1) - moment w a b c l m (n + 1) ≤ 18 * 3 ^ w * epsA
    rw [moment, if_neg w.succ_ne_zero, mom, Nat.add_sub_cancel, pow_succ, abs_le, abs_le]
    refine ⟨⟨?_, ?_⟩, ?_, ?_⟩ <;> linarith [p.1.1, p.1.2, p.2.1, p.2.2, q.1.1, q.1.2, q.2.1, q.2.2, r.1.1, r.1.2, r.2.1, r.2.2]

lemma degree_error (F : Facts) (w a b d l m n : ℕ) (h : ∀ s ≤ l + m + n + w, s < NL ∧ d + 1 < reach s) :
    |momD w a b d l m n| ≤ 6 * 3 ^ w ∧ |momD w a b d l m n - byDegree w a b d l m n| ≤ 18 * 3 ^ w * epsA := by
  unfold momD byDegree; split_ifs with c
  --> c : a + b ≤ d
  --> ⊢ |mom w a b (d - (a + b)) l m n| ≤ 6 * 3 ^ w ∧ |mom w a b (d - (a + b)) l m n - moment w a b (d - (a + b)) l m n| ≤ 18 * 3 ^ w * epsA
  · exact moment_error F _ _ _ _ _ _ _ (by rwa [Nat.add_sub_cancel' c])
  --> c : ¬a + b ≤ d  ⊢ |0| ≤ 6 * 3 ^ w ∧ |0 - 0| ≤ 18 * 3 ^ w * epsA
  · simp [epsA_pos.le]

lemma gam_error (F : Facts) {l i : ℕ} (hl : l < 2 * RL + 3) (hi : i < 2 * RI + 7) : |Gam l i - gam l i| ≤ epsR * bigG := by
  obtain ⟨c, e1, G⟩ := F.2.2.2.2.1
  --> c : 0 < cut;  e1 : epsR ≤ 1
  --> G : ∀ l < 2 * RL + 3, 0 < gam l 0 ∧ 4 * |series l (size 13)| ≤ epsR * gam l 0 ∧ 4 * (rexp (-cut / 2) * powr 2 (↑l * pp + 1)) ≤ epsR ∧ ∀ i < 2 * RI + 7, gam l i ≤ bigG
  obtain ⟨g0, a, b, big⟩ := G l hl
  --> g0 : 0 < gam l 0;  a : 4 * |series l (size 13)| ≤ epsR * gam l 0
  --> b : 4 * (rexp (-cut / 2) * powr 2 (↑l * pp + 1)) ≤ epsR;  big : ∀ i < 2 * RI + 7, gam l i ≤ bigG
  have u : 0 ≤ l * pp := by simpa [ex] using ex_nn F 0 l
  refine le_trans ?_ (mul_le_mul_of_nonneg_left (big i hi) epsR_pos.le)
  --> ⊢ |Gam l i - gam l i| ≤ epsR * gam l i
  clear hi; induction i with
  | zero =>
    --> ⊢ |Gam l 0 - gam l 0| ≤ epsR * gam l 0
    have h := gamma_series u c (series l) (by rw [series, if_pos rfl, powr_eq c]) (fun k => by rw [series]; simp) (size 13)
    --> h : |Gamma (↑l * pp + 1) - rexp (-cut) * ∑ k ∈ range (size 13), series l k / (↑l * pp + ↑k + 1)| ≤ |series l (size 13)| + rexp (-cut / 2) * 2 ^ (↑l * pp + 1) * Gamma (↑l * pp + 1)
    have e : gam l 0 = exp (-cut) * ∑ k ∈ range (size 13), series l k / (l * pp + k + 1) := by rw [gam, if_pos rfl]
    rw [powr_eq two_pos] at b
    --> b : 4 * (rexp (-cut / 2) * 2 ^ (↑l * pp + 1)) ≤ epsR
    rw [← e] at h
    --> h : |Gamma (↑l * pp + 1) - gam l 0| ≤ …
    have p : 0 < Gamma (l * pp + 1) := by positivity
    simp only [Gam, ex, Nat.cast_zero, zero_add]
    --> ⊢ |Gamma (↑l * pp + 1) - gam l 0| ≤ epsR * gam l 0
    have k : |Gamma (l * pp + 1) - gam l 0| ≤ epsR * (gam l 0 + Gamma (l * pp + 1)) / 4 := by linarith [mul_le_mul_of_nonneg_right b p.le]
    have : Gamma (l * pp + 1) ≤ 3 * gam l 0 := by linarith [(abs_le.1 k).2, mul_le_mul_of_nonneg_right e1 (add_pos g0 p).le]
    linarith [mul_le_mul_of_nonneg_left this epsR_pos.le]
  | succ i ih =>
    --> ih : |Gam l i - gam l i| ≤ epsR * gam l i  ⊢ |Gam l (i + 1) - gam l (i + 1)| ≤ epsR * gam l (i + 1)
    have := ex_nn F i l
    --> this : 0 ≤ ex i l
    rw [gam, if_neg i.succ_ne_zero, Nat.add_sub_cancel, Gam, ex_whole, Nat.cast_one, Gamma_add_one (by positivity), ← mul_sub, abs_mul,
      abs_of_pos (by positivity), mul_left_comm]
    --> ⊢ (ex i l + 1) * |Gamma (ex i l + 1) - gam l i| ≤ (ex i l + 1) * (epsR * gam l i)
    gcongr; /-> ⊢ |Gamma (ex i l + 1) - gam l i| ≤ epsR * gam l i -/ exact ih

lemma bil_sub {ι : Type} (s t : Finset ι) (f g : ι → ℝ) (M N : ι → ι → ℝ) :
    bil s t f g M - bil s t f g N = bil s t f g fun i j => M i j - N i j := by simp only [bil, mul_sub, sum_sub_distrib]

lemma bil_le {ι : Type} {s t : Finset ι} {f g : ι → ℝ} {M : ι → ι → ℝ} {A e : ℝ} (e0 : 0 ≤ e) (hf : ∑ i ∈ s, |f i| ≤ A) (hg : ∑ i ∈ t, |g i| ≤ A)
    (h : ∀ i ∈ s, ∀ j ∈ t, |M i j| ≤ e) : |bil s t f g M| ≤ A ^ 2 * e := by
  have A0 : 0 ≤ A := le_trans (by positivity) hf
  calc _ ≤ ∑ i ∈ s, ∑ j ∈ t, |f i| * |g j| * e := (abs_sum_le_sum_abs _ _).trans (sum_le_sum fun i hi =>
        (abs_sum_le_sum_abs _ _).trans (sum_le_sum fun j hj => abs_mul_le (abs_mul _ _).le (h i hi j hj)))
    _ = (∑ i ∈ s, |f i|) * (∑ i ∈ t, |g i|) * e := by rw [sum_mul_sum]; /-> ⊢ ∑ i ∈ s, ∑ j ∈ t, |f i| * |g j| * e = (∑ i ∈ s, ∑ j ∈ t, |f i| * |g j|) * e -/ simp only [sum_mul]
    _ ≤ _ := by rw [sq]; /-> ⊢ ((∑ i ∈ s, |f i|) * ∑ i ∈ t, |g i|) * e ≤ A * A * e -/ gcongr

def mult (j k h : ℕ) : ℝ := if jobStart j k ≤ h then if j = 5 ∨ h = k then 1 else 2 else 0
def entry (j k h : ℕ) : ℝ := ∑ s ∈ range (jobCount j), jobFactor j s *
  (ANG (momD (jobPower j)) (qq · (jobKind j) k) (qq · (3 - s) h) * RAD Gam (jobPower j) (jobKind j) k (3 - s) h)

lemma radialGram_eq {k j s h : ℕ} (hs : s < jobCount j) :
    radialGram k j s h = mult j k h * jobFactor j s * RAD gam (jobPower j) (jobKind j) k (3 - s) h := by
  by_cases c : jobStart j k ≤ h
  swap; /-> c : ¬jobStart j k ≤ h -/ · simp [radialGram, mult, c]
  --> c : jobStart j k ≤ h
  rw [radialGram, mult, if_pos ⟨hs, c⟩, if_pos c, RAD, bil, sum_comm, sum_product]; push_cast; congr 1
  --> ⊢ ∑ m ∈ range NR, cr h m * radial3 k j s m = ∑ x ∈ range NR, ∑ x_1 ∈ range 3, ∑ x_2 ∈ range NR ×ˢ range 3, cr k x_2.1 * rc (jobKind j) x_2.1 x_2.2 * (cr h x * rc (3 - s) x x_1) * gam (radial x_2.1 1 + radial x 1 + jobPower j) (radial x_2.1 0 + x_2.2 + (radial x 0 + x_1) + 2)
  refine sum_congr rfl fun m hm => ?_
  --> m : ℕ;  hm : m ∈ range NR
  --> ⊢ cr h m * radial3 k j s m = ∑ x ∈ range 3, ∑ x_1 ∈ range NR ×ˢ range 3, cr k x_1.1 * rc (jobKind j) x_1.1 x_1.2 * (cr h m * rc (3 - s) m x) * gam (radial x_1.1 1 + radial m 1 + jobPower j) (radial x_1.1 0 + x_1.2 + (radial m 0 + x) + 2)
  simp only [radial3, radial2, radial1, mul_sum, sum_product]
  --> ⊢ ∑ x ∈ range 3, ∑ x_1 ∈ range NR, ∑ i ∈ range 3, cr h m * (rc (3 - s) m x * (cr k x_1 * (rc (jobKind j) x_1 i * gam (radial x_1 1 + radial m 1 + jobPower j) (radial x_1 0 + i + (radial m 0 + x) + 2)))) = ∑ x ∈ range 3, ∑ x_1 ∈ range NR, ∑ x_2 ∈ range 3, cr k x_1 * rc (jobKind j) x_1 x_2 * (cr h m * rc (3 - s) m x) * gam (radial x_1 1 + radial m 1 + jobPower j) (radial x_1 0 + x_2 + (radial m 0 + x) + 2)
  exact sum_congr rfl fun _ _ => sum_congr rfl fun _ _ => sum_congr rfl fun _ _ => by ring

lemma abs_sum_range {n : ℕ} {f : ℕ → ℝ} {e : ℝ} (h : ∀ i < n, |f i| ≤ e) : |∑ i ∈ range n, f i| ≤ n * e :=
  (abs_sum_le_sum_abs _ _).trans ((sum_le_sum fun i hi => h i (mem_range.1 hi)).trans (by simp))

lemma total_error (F : Facts) (j : ℕ) (hj : j < 8) : |∑ k ∈ range KK, ∑ h ∈ range KK, mult j k h * entry j k h - total j| ≤ slop := by
  obtain ⟨-, -, -, -, -, ⟨I, R, M⟩, -, Q, ⟨K, V⟩, -⟩ := id F
  --> I : ∀ n < NR, radial n 0 ≤ RI ∧ radial n 1 ≤ RL
  --> R : ∀ k < KK, ∀ t < 5, ∑ n ∈ range NR, ∑ e ∈ range 3, |cr k n * rc t n e| ≤ bigR
  --> M : ∀ k < KK, ∀ j < 8, ∀ s < 4, ∀ h < KK, |radialGram k j s h| ≤ bigM
  --> Q : ∀ k < KK, ∀ t < 5, ∑ i ∈ range NQ, |qq i t k| ≤ bigQ
  --> K : ∀ b < NB, ∀ c < NB, key b c < NK ∧ ∀ i < 6, keyed (key b c) i = block b i + block c i
  --> V : ∀ n < NK, ∀ l < keyed n 3 + keyed n 4 + keyed n 5 + 3, l < NL ∧ keyed n 2 + 1 < reach l
  have w : jobPower j ≤ 2 := by unfold jobPower; /-> ⊢ (if j = 4 then 2 else if j = 5 ∨ j = 7 then 1 else 0) ≤ 2 -/ split_ifs <;> omega
  have t : jobKind j < 5 := by unfold jobKind; /-> ⊢ (if j < 3 then j else if j < 6 then 3 else 4) < 5 -/ split_ifs <;> omega
  have c : jobCount j ≤ 4 := by unfold jobCount; /-> ⊢ (if j = 4 ∨ 6 < j then 1 else 4) ≤ 4 -/ split_ifs <;> omega
  have := epsA_pos; have := epsR_pos
  --> this✝ : 0 < epsA;  this : 0 < epsR
  have : 0 < bigG := by unfold bigG; /-> ⊢ 0 < 2 ^ size 16 -/ positivity
  have : 0 < bigM := by unfold bigM; /-> ⊢ 0 < 2 ^ size 18 -/ positivity
  have E := fun i (hi : i ∈ range NQ) m (hm : m ∈ range NQ) => degree_error F (jobPower j)
    (qe i 0 + qe m 0) (qe i 1 + qe m 1) (qe i 2 + qe m 2) (qe i 3 + qe m 3) (qe i 4 + qe m 4) (qe i 5 + qe m 5) fun s hs => by
      --> i : ℕ;  hi : i ∈ range NQ;  m : ℕ;  hm : m ∈ range NQ;  s : ℕ
      --> hs : s ≤ qe i 3 + qe m 3 + (qe i 4 + qe m 4) + (qe i 5 + qe m 5) + jobPower j
      --> ⊢ s < NL ∧ qe i 2 + qe m 2 + 1 < reach s
      have B0 : 0 < BB := Nat.pos_of_ne_zero fun h => by simp [NQ, h] at hi
      have lt : ∀ i ∈ range NQ, i / BB / BB < NB := fun i h => by rwa [Nat.div_lt_iff_lt_mul B0, Nat.div_lt_iff_lt_mul B0, ← mem_range]
      obtain ⟨a, e⟩ := K _ (lt i hi) _ (lt m hm)
      --> a : key (i / BB / BB) (m / BB / BB) < NK
      --> e : ∀ i_1 < 6, keyed (key (i / BB / BB) (m / BB / BB)) i_1 = block (i / BB / BB) i_1 + block (m / BB / BB) i_1
      have v := V _ a s
      --> v : s < keyed (key (i / BB / BB) (m / BB / BB)) 3 + keyed (key (i / BB / BB) (m / BB / BB)) 4 + keyed (key (i / BB / BB) (m / BB / BB)) 5 + 3 → s < NL ∧ keyed (key (i / BB / BB) (m / BB / BB)) 2 + 1 < reach s
      simp (disch := norm_num) only [e] at v
      --> v : s < block (i / BB / BB) 3 + block (m / BB / BB) 3 + (block (i / BB / BB) 4 + block (m / BB / BB) 4) + (block (i / BB / BB) 5 + block (m / BB / BB) 5) + 3 → s < NL ∧ block (i / BB / BB) 2 + block (m / BB / BB) 2 + 1 < reach s
      simp [qe] at hs ⊢
      --> hs : s ≤ block (i / BB / BB) 3 + block (m / BB / BB) 3 + (block (i / BB / BB) 4 + block (m / BB / BB) 4) + (block (i / BB / BB) 5 + block (m / BB / BB) 5) + jobPower j
      --> ⊢ s < NL ∧ block (i / BB / BB) 2 + block (m / BB / BB) 2 + 1 < reach s
      omega
  have w9 : (3 : ℝ) ^ jobPower j ≤ 3 ^ 2 := pow_le_pow_right₀ (by norm_num) w
  rw [total, ← sum_sub_distrib]; refine abs_sum_range fun k hk => ?_
  --> k : ℕ;  hk : k < KK
  --> ⊢ |… - row j k| ≤ ↑KK * (4 * (bigQ ^ 2 * (bigM * (162 * epsA) + (|lower| + 1) * (bigR ^ 2 * (epsR * bigG)) * 108)))
  rw [row_eq F, ← sum_sub_distrib]; refine abs_sum_range fun h hh => ?_
  --> h : ℕ;  hh : h < KK
  --> ⊢ |mult j k h * entry j k h - ∑ s ∈ range (jobCount j), radialGram k j s h * ANG (byDegree (jobPower j)) (fun x => qq x (jobKind j) k) fun x => qq x (3 - s) h| ≤ 4 * …
  rw [entry, mul_sum, ← sum_sub_distrib]
  --> ⊢ |∑ x ∈ range (jobCount j), (mult j k h * (jobFactor j x * ((ANG (momD (jobPower j)) (fun x => qq x (jobKind j) k) fun x_1 => qq x_1 (3 - x) h) * RAD Gam (jobPower j) (jobKind j) k (3 - x) h)) - radialGram k j x h * ANG (byDegree (jobPower j)) (fun x => qq x (jobKind j) k) fun x_1 => qq x_1 (3 - x) h)| ≤ …
  refine (abs_sum_range fun s hs => ?_).trans (mul_le_mul_of_nonneg_right (by exact_mod_cast c) (by positivity))
  --> s : ℕ;  hs : s < jobCount j
  --> ⊢ |mult j k h * (jobFactor j s * ((ANG (momD (jobPower j)) (fun x => qq x (jobKind j) k) fun x => qq x (3 - s) h) * RAD Gam (jobPower j) (jobKind j) k (3 - s) h)) - radialGram k j s h * ANG (byDegree (jobPower j)) (fun x => qq x (jobKind j) k) fun x => qq x (3 - s) h| ≤ bigQ ^ 2 * …
  have s5 : 3 - s < 5 := by omega
  have a : |ANG (momD (jobPower j)) (qq · (jobKind j) k) (qq · (3 - s) h)| ≤ bigQ ^ 2 * 54 :=
    bil_le (by norm_num) (Q k hk _ t) (Q h hh _ s5) fun i hi m hm => (E i hi m hm).1.trans (by linarith)
  have b : |ANG (momD (jobPower j)) (qq · (jobKind j) k) (qq · (3 - s) h) - ANG (byDegree (jobPower j)) (qq · (jobKind j) k) (qq · (3 - s) h)| ≤ bigQ ^ 2 * (162 * epsA) := by
    rw [ANG, ANG, bil_sub]
    --> ⊢ |bil (range NQ) (range NQ) (fun x => qq x (jobKind j) k) (fun x => qq x (3 - s) h) fun i j_1 => momD (jobPower j) (qe i 0 + qe j_1 0) (qe i 1 + qe j_1 1) (qe i 2 + qe j_1 2) (qe i 3 + qe j_1 3) (qe i 4 + qe j_1 4) (qe i 5 + qe j_1 5) - byDegree (jobPower j) (qe i 0 + qe j_1 0) (qe i 1 + qe j_1 1) (qe i 2 + qe j_1 2) (qe i 3 + qe j_1 3) (qe i 4 + qe j_1 4) (qe i 5 + qe j_1 5)| ≤ bigQ ^ 2 * (162 * epsA)
    exact bil_le (by positivity) (Q k hk _ t) (Q h hh _ s5) fun i hi m hm => (E i hi m hm).2.trans (by gcongr; /-> i : ℕ;  hi : i ∈ range NQ;  m : ℕ;  hm : m ∈ range NQ  ⊢ 18 * 3 ^ jobPower j ≤ 162 -/ linarith)
  have d : |RAD Gam (jobPower j) (jobKind j) k (3 - s) h - RAD gam (jobPower j) (jobKind j) k (3 - s) h| ≤ bigR ^ 2 * (epsR * bigG) := by
    rw [RAD, RAD, bil_sub]
    --> ⊢ |bil (range NR ×ˢ range 3) (range NR ×ˢ range 3) (fun n => cr k n.1 * rc (jobKind j) n.1 n.2) (fun n => cr h n.1 * rc (3 - s) n.1 n.2) fun i j_1 => Gam (radial i.1 1 + radial j_1.1 1 + jobPower j) (radial i.1 0 + i.2 + (radial j_1.1 0 + j_1.2) + 2) - gam (radial i.1 1 + radial j_1.1 1 + jobPower j) (radial i.1 0 + i.2 + (radial j_1.1 0 + j_1.2) + 2)| ≤ bigR ^ 2 * (epsR * bigG)
    refine bil_le (by positivity) (by rw [sum_product]; exact R k hk _ t) (by rw [sum_product]; exact R h hh _ s5) fun n hn m hm => ?_
    --> n : ℕ × ℕ;  hn : n ∈ range NR ×ˢ range 3;  m : ℕ × ℕ;  hm : m ∈ range NR ×ˢ range 3
    --> ⊢ |Gam (radial n.1 1 + radial m.1 1 + jobPower j) (radial n.1 0 + n.2 + (radial m.1 0 + m.2) + 2) - gam (radial n.1 1 + radial m.1 1 + jobPower j) (radial n.1 0 + n.2 + (radial m.1 0 + m.2) + 2)| ≤ epsR * bigG
    simp only [mem_product, mem_range] at hn hm
    --> hn : n.1 < NR ∧ n.2 < 3;  hm : m.1 < NR ∧ m.2 < 3
    have := I _ hn.1; have := I _ hm.1
    --> this✝ : radial n.1 0 ≤ RI ∧ radial n.1 1 ≤ RL;  this : radial m.1 0 ≤ RI ∧ radial m.1 1 ≤ RL
    exact gam_error F (by omega) (by omega)
  have m := M k hk j hj s (by omega) h hh
  --> m : |radialGram k j s h| ≤ bigM
  rw [radialGram_eq hs] at m ⊢
  --> m : |mult j k h * jobFactor j s * RAD gam (jobPower j) (jobKind j) k (3 - s) h| ≤ bigM
  --> ⊢ |… - mult j k h * jobFactor j s * RAD gam (jobPower j) (jobKind j) k (3 - s) h * …| ≤ …
  have u : |mult j k h| ≤ 2 := by unfold mult; /-> ⊢ |if jobStart j k ≤ h then if j = 5 ∨ h = k then 1 else 2 else 0| ≤ 2 -/ split_ifs <;> norm_num
  have v : |jobFactor j s| ≤ |lower| + 1 := by unfold jobFactor; /-> ⊢ |if s = 0 ∧ jobCount j = 4 then -lower else 1| ≤ |lower| + 1 -/ split_ifs <;> simp
  refine le_of_eq_of_le (congrArg _ (by ring)) (((abs_add_le _ _).trans (add_le_add (abs_mul_le m b) (abs_mul_le (abs_mul_le u v) (abs_mul_le a d)))).trans_eq (by ring))

end HP
end

/-! # Both bounds -/
noncomputable section
namespace HP
open Real Numerics Finset

def rightPart (j h : ℕ) (q : Pair) : ℝ := ∑ s ∈ range (jobCount j), jobFactor j s * FF (3 - s) h q
def res (k : ℕ) (q : Pair) : ℝ := tphi k q + -lower * phi k q

lemma has_entry (F : Facts) (j k h : ℕ) : Has (fun q => pot pp q ^ jobPower j * FF (jobKind j) k q * rightPart j h q) (entry j k h) :=
  (Has.sum _ fun s => (has_pair F _ _ k (3 - s) h).smul (jobFactor j s)).congr (fun q _ => by
    --> ⊢ ∑ i ∈ range (jobCount j), jobFactor j i * (pot pp q ^ jobPower j * FF (jobKind j) k q * FF (3 - i) h q) = pot pp q ^ jobPower j * FF (jobKind j) k q * rightPart j h q
    rw [rightPart, mul_sum]; exact sum_congr rfl fun _ _ => by ring) rfl

lemma rightPart_eq (F : Facts) (j h : ℕ) {q : Pair} (a : Apart q) :
    rightPart j h q = xyz q * if j = 4 ∨ 6 < j then phi h q else res h q := by
  by_cases c : j = 4 ∨ 6 < j <;> simp [rightPart, jobFactor, jobCount, c, sum_range_succ, FF_kinds F h a, res]; /-> c : ¬(j = 4 ∨ 6 < j)  ⊢ -(lower * (xyz q * phi h q)) + FF 2 h q + FF 1 h q + (xyz q * tphi h q - FF 1 h q - FF 2 h q) = xyz q * (tphi h q + -(lower * phi h q)) -/ ring

lemma fold_sum (e : ℕ → ℕ → ℝ) (he : ∀ k h, e k h = e h k) :
    ∑ k ∈ range KK, ∑ h ∈ range KK, e k h = ∑ k ∈ range KK, ∑ h ∈ range KK, mult 0 k h * e k h := by
  have a := sum_comm (s := range KK) (t := range KK) (f := fun k h => mult 0 k h * e k h)
  --> a : ∑ x ∈ range KK, ∑ y ∈ range KK, mult 0 x y * e x y = ∑ y ∈ range KK, ∑ x ∈ range KK, mult 0 x y * e x y
  have b : ∑ k ∈ range KK, ∑ h ∈ range KK, (mult 0 k h * e k h + mult 0 h k * e h k) = ∑ k ∈ range KK, ∑ h ∈ range KK, (e k h + e k h) :=
    sum_congr rfl fun k _ => sum_congr rfl fun h _ => by
      --> k : ℕ;  x✝¹ : k ∈ range KK;  h : ℕ;  x✝ : h ∈ range KK
      --> ⊢ mult 0 k h * e k h + mult 0 h k * e h k = e k h + e k h
      rw [he h k]; simp only [mult, jobStart, OfNat.zero_ne_ofNat, if_false, false_or]; /-> ⊢ (if k ≤ h then if h = k then 1 else 2 else 0) * e k h + (if h ≤ k then if k = h then 1 else 2 else 0) * e k h = e k h + e k h -/ split_ifs <;> first | omega | ring
  simp only [sum_add_distrib] at b; /-> b : ∑ x ∈ range KK, ∑ x_1 ∈ range KK, mult 0 x x_1 * e x x_1 + ∑ x ∈ range KK, ∑ x_1 ∈ range KK, mult 0 x_1 x * e x_1 x = ∑ x ∈ range KK, ∑ x_1 ∈ range KK, e x x_1 + ∑ x ∈ range KK, ∑ x_1 ∈ range KK, e x x_1 -/ linarith

def exactTotal (j : ℕ) : ℝ := ∑ k ∈ range KK, ∑ h ∈ range KK, mult j k h * entry j k h
lemma exactTotal_eq (j : ℕ) (hj : j ≠ 5) : exactTotal j = ∑ k ∈ range KK, ∑ h ∈ range KK, mult 0 k h * entry j k h := by
  simp only [exactTotal, mult, jobStart, hj, OfNat.zero_ne_ofNat]

lemma has_double {f g : ℕ → Pair → ℝ} {c : Pair → ℝ} {e : ℕ → ℕ → ℝ} (H : ∀ k h, Has (fun q => c q * (f k q * g h q)) (e k h)) :
    Has (fun q => c q * ((∑ k ∈ range KK, f k q) * ∑ h ∈ range KK, g h q)) (∑ k ∈ range KK, ∑ h ∈ range KK, e k h) := by
  simp only [sum_mul_sum]; simp only [mul_sum]; /-> ⊢ Has (fun q => ∑ x ∈ range KK, ∑ i ∈ range KK, c q * (f x q * g i q)) (∑ k ∈ range KK, ∑ h ∈ range KK, e k h) -/ exact Has.sum _ fun k => Has.sum _ fun h => H k h

lemma has_square {f : ℕ → Pair → ℝ} {c : Pair → ℝ} {e : ℕ → ℕ → ℝ} (H : ∀ k h, Has (fun q => c q * (f k q * f h q)) (e k h)) :
    Has (fun q => c q * ((∑ k ∈ range KK, f k q) * ∑ h ∈ range KK, f h q)) (∑ k ∈ range KK, ∑ h ∈ range KK, mult 0 k h * e k h) := by
  rw [← fold_sum e fun k h => mul_left_cancel₀ (by positivity : 8 * π ^ 2 ≠ 0) (by
    --> k h : ℕ  ⊢ 8 * π ^ 2 * e k h = 8 * π ^ 2 * e h k
    rw [← (H k h).2, ← (H h k).2]; /-> ⊢ ∫ (q : Pair), (fun q => c q * (f k q * f h q)) q * (per q / (xx 0 q * xx 1 q * xx 2 q)) = ∫ (q : Pair), (fun q => c q * (f h q * f k q)) q * (per q / (xx 0 q * xx 1 q * xx 2 q)) -/ simp only [mul_comm (f k _)])]
  --> ⊢ Has (fun q => c q * ((∑ k ∈ range KK, f k q) * ∑ h ∈ range KK, f h q)) (∑ k ∈ range KK, ∑ h ∈ range KK, e k h)
  exact has_double H

lemma en_comm (w W f g) : en w W f g = en w W g f := by
  unfold en; congr 1; ext q; simp only [kin, Fin.sum_univ_three]; /-> q : Pair  ⊢ (long) -/ ring

lemma energy_total (F : Facts) (g : ℝ) :
    ∫ q, (∑ k ∈ range KK, phi k q) * (∑ k ∈ range KK, tphi k q + (g * pot pp q - lower) * ∑ k ∈ range KK, phi k q) =
    8 * π ^ 2 * (exactTotal 6 + g * exactTotal 7) := by
  have O := ((ord_pot F.1.2.2.2.2.le).smul g).sub (.const lower)
  --> O : Ord 1 fun q => g * pot pp q - lower
  have D0 : ∀ k h, Has (fun q => xyz q / per q * (phi k q * (tphi h q + (g * pot pp q - lower) * phi h q))) (entry 6 k h + g * entry 7 k h) := fun k h =>
    ((has_entry F 6 k h).add ((has_entry F 7 k h).smul g)).congr (fun q a => by
      --> k h : ℕ;  q : Pair;  a : Apart q
      --> ⊢ pot pp q ^ jobPower 6 * FF (jobKind 6) k q * rightPart 6 h q + g * (pot pp q ^ jobPower 7 * FF (jobKind 7) k q * rightPart 7 h q) = xyz q / per q * (phi k q * (tphi h q + (g * pot pp q - lower) * phi h q))
      simp [rightPart_eq F _ _ a, jobPower, jobKind, FF_kinds F k a, res]; ring) rfl
  have cancel : ∀ (u : Pair → ℝ) q, Apart q → xyz q / per q * u q * (per q / (xx 0 q * xx 1 q * xx 2 q)) = u q := fun u q a => by
    --> u : Pair → ℝ;  q : Pair;  a : Apart q
    --> ⊢ xyz q / per q * u q * (per q / (xx 0 q * xx 1 q * xx 2 q)) = u q
    have := a.xx 0; have := a.xx 1; have := a.xx 2; have := a.per
    --> this✝² : 0 < xx 0 q;  this✝¹ : 0 < xx 1 q;  this✝ : 0 < xx 2 q;  this : 0 < per q
    clear F; unfold xyz; /-> ⊢ xx 0 q * xx 1 q * xx 2 q / per q * u q * (per q / (xx 0 q * xx 1 q * xx 2 q)) = u q -/ field_simp
  have D := has_double D0
  --> D : Has (fun q => xyz q / per q * ((∑ k ∈ range KK, phi k q) * ∑ h ∈ range KK, (tphi h q + (g * pot pp q - lower) * phi h q))) (∑ k ∈ range KK, ∑ h ∈ range KK, (entry 6 k h + g * entry 7 k h))
  rw [fold_sum _ fun k h => mul_left_cancel₀ (by positivity : 8 * π ^ 2 ≠ 0) (by
    --> k h : ℕ  ⊢ 8 * π ^ 2 * (entry 6 k h + g * entry 7 k h) = 8 * π ^ 2 * (entry 6 h k + g * entry 7 h k)
    rw [← ((D0 k h).plain (cancel _)).2, ← ((D0 h k).plain (cancel _)).2, ← ((phi_good F h).en O (phi_good F k).1).2,
      ← ((phi_good F k).en O (phi_good F h).1).2]
    --> ⊢ en ww (fun q => g * pot pp q - lower) (phi k) (phi h) = en ww (fun q => g * pot pp q - lower) (phi h) (phi k)
    exact en_comm _ _ _ _)] at D
  --> D : Has … (∑ k ∈ range KK, ∑ h ∈ range KK, mult 0 k h * (entry 6 k h + g * entry 7 k h))
  simp only [mul_add (mult _ _ _), mul_left_comm (mult _ _ _), sum_add_distrib, ← mul_sum] at D
  --> D : Has (fun q => xyz q / per q * ((∑ k ∈ range KK, phi k q) * (∑ x ∈ range KK, tphi x q + (g * pot pp q - lower) * ∑ k ∈ range KK, phi k q))) (∑ x ∈ range KK, ∑ x_1 ∈ range KK, mult 0 x x_1 * entry 6 x x_1 + g * ∑ i ∈ range KK, ∑ i_1 ∈ range KK, mult 0 i i_1 * entry 7 i i_1)
  simp (disch := norm_num) only [← exactTotal_eq] at D
  --> D : Has … (exactTotal 6 + g * exactTotal 7)
  exact (D.plain (cancel _)).2

theorem both_bounds (F : Facts) : Claim lower ∧ ¬Claim upper := by
  obtain ⟨⟨-, -, -, -, p0⟩, -, -, -, -, -, -, -, -, ⟨l0, η0, H1, lu, H2⟩, -⟩ := id F
  --> p0 : 0 < pp;  l0 : 0 < lower;  η0 : 0 < eta0
  --> H1 : 4 * (Numerics.residual + (3 + lower + coupling ^ 2 + 2 * coupling) * slop) / eta0 < excess - (1 + coupling) * slop
  --> lu : lower < upper
  --> H2 : excess + (1 + coupling) * slop < (upper - lower) * ((-total 6 - slop) / lower)
  let φ := fun q => ∑ k ∈ range KK, phi k q
  let T := fun q => ∑ k ∈ range KK, tphi k q
  let W := fun (E : ℝ) q => coupling * pot pp q - E
  have G : Good ww φ T := by simpa using Good.sum (range KK) (fun _ => 1) (phi_good F)
  have O : ∀ E, Ord 1 (W E) := fun E => ((ord_pot p0.le).smul _).sub (.const E)
  have c0 : 0 < 8 * π ^ 2 := by positivity
  have g0 : 0 < coupling := by unfold coupling powr; /-> ⊢ 0 < 3.435 / rexp (log scale * pp) -/ positivity
  have e := has_entry F
  --> e : ∀ (j k h : ℕ), Has (fun q => pot pp q ^ jobPower j * FF (jobKind j) k q * rightPart j h q) (entry j k h)
  have A := has_square (f := res) (c := fun q => xyz q ^ 2) fun k h =>
    ((((e 0 k h).add (e 1 k h)).add (e 2 k h)).add ((e 3 k h).smul (-lower))).congr (fun q a => by
      --> k h : ℕ;  q : Pair;  a : Apart q
      --> ⊢ pot pp q ^ jobPower 0 * FF (jobKind 0) k q * rightPart 0 h q + pot pp q ^ jobPower 1 * FF (jobKind 1) k q * rightPart 1 h q + pot pp q ^ jobPower 2 * FF (jobKind 2) k q * rightPart 2 h q + -lower * (pot pp q ^ jobPower 3 * FF (jobKind 3) k q * rightPart 3 h q) = xyz q ^ 2 * (res k q * res h q)
      simp [rightPart_eq F _ _ a, jobPower, jobKind, FF_kinds F k a, res]; ring) rfl
  --> A : Has (fun q => xyz q ^ 2 * ((∑ k ∈ range KK, res k q) * ∑ h ∈ range KK, res h q)) (∑ k ∈ range KK, ∑ h ∈ range KK, mult 0 k h * (entry 0 k h + entry 1 k h + entry 2 k h + -lower * entry 3 k h))
  have B := has_square (f := phi) (c := fun q => xyz q ^ 2 * pot pp q ^ 2) fun k h => (e 4 k h).congr (fun q a => by
      --> k h : ℕ;  q : Pair;  a : Apart q
      --> ⊢ pot pp q ^ jobPower 4 * FF (jobKind 4) k q * rightPart 4 h q = xyz q ^ 2 * pot pp q ^ 2 * (phi k q * phi h q)
      simp [rightPart_eq F _ _ a, jobPower, jobKind, FF_kinds F k a]; ring) rfl
  --> B : Has (fun q => xyz q ^ 2 * pot pp q ^ 2 * ((∑ k ∈ range KK, phi k q) * ∑ h ∈ range KK, phi h q)) (∑ k ∈ range KK, ∑ h ∈ range KK, mult 0 k h * entry 4 k h)
  have C := has_double (f := phi) (g := res) (c := fun q => xyz q ^ 2 * pot pp q) fun k h => (e 5 k h).congr (fun q a => by
      --> k h : ℕ;  q : Pair;  a : Apart q
      --> ⊢ pot pp q ^ jobPower 5 * FF (jobKind 5) k q * rightPart 5 h q = xyz q ^ 2 * pot pp q * (phi k q * res h q)
      simp [rightPart_eq F _ _ a, jobPower, jobKind, FF_kinds F k a]; ring) rfl
  --> C : Has (fun q => xyz q ^ 2 * pot pp q * ((∑ k ∈ range KK, phi k q) * ∑ h ∈ range KK, res h q)) (∑ k ∈ range KK, ∑ h ∈ range KK, entry 5 k h)
  simp only [mul_add (mult _ _ _), mul_left_comm (mult _ _ _), res, sum_add_distrib, ← mul_sum] at A C
  --> C : Has (fun q => xyz q ^ 2 * pot pp q * ((∑ k ∈ range KK, phi k q) * (∑ x ∈ range KK, tphi x q + -lower * ∑ k ∈ range KK, phi k q))) …
  rw [show ∑ k ∈ range KK, ∑ h ∈ range KK, entry 5 k h = exactTotal 5 by simp [exactTotal, mult, jobStart]] at C
  --> C : Has … (exactTotal 5)
  simp (disch := norm_num) only [← exactTotal_eq] at A B
  --> A : Has (fun q => xyz q ^ 2 * ((∑ x ∈ range KK, tphi x q + -lower * ∑ i ∈ range KK, phi i q) * (∑ x ∈ range KK, tphi x q + -lower * ∑ i ∈ range KK, phi i q))) (exactTotal 0 + exactTotal 1 + exactTotal 2 + -lower * exactTotal 3)
  --> B : Has (fun q => xyz q ^ 2 * pot pp q ^ 2 * ((∑ k ∈ range KK, phi k q) * ∑ k ∈ range KK, phi k q)) (exactTotal 4)
  have vD : ∀ g, ∫ q, φ q * (T q + (g * pot pp q - lower) * φ q) = _ := energy_total F
  --> vD : ∀ (g : ℝ), ∫ (q : Pair), φ q * (T q + (g * pot pp q - lower) * φ q) = 8 * π ^ 2 * (exactTotal 6 + g * exactTotal 7)
  have iD := fun g => (G.en (((ord_pot p0.le).smul g).sub (.const lower)) G.1).1
  --> iD : ∀ (g : ℝ), Integrable (fun q => φ q * (T q + (g * pot pp q - lower) * φ q)) volume
  have iN := int_mul G.1.mem G.1.mem
  --> iN : Integrable (fun q => φ q * φ q) volume
  obtain ⟨iR, vR⟩ := (((A.add (B.smul (coupling ^ 2))).add (C.smul (2 * coupling))).smul (4 / eta0)).plain
    (G := fun q => 4 / eta0 * (per q * xyz q) * (T q + W lower q * φ q) ^ 2) fun q a => by
      --> q : Pair;  a : Apart q  ⊢ (long)
      have := a.xx 0; have := a.xx 1; have := a.xx 2
      --> this✝¹ : 0 < xx 0 q;  this✝ : 0 < xx 1 q;  this : 0 < xx 2 q  ⊢ (long)
      simp only [xyz, T, φ, W]; field_simp; /-> ⊢ ((∑ x ∈ range KK, tphi x q + -(lower * ∑ i ∈ range KK, phi i q)) ^ 2 + (∑ i ∈ range KK, phi i q) ^ 2 * coupling ^ 2 * pot pp q ^ 2 + (∑ i ∈ range KK, phi i q) * (∑ x ∈ range KK, tphi x q + -(lower * ∑ i ∈ range KK, phi i q)) * coupling * pot pp q * 2) * per q = per q * (∑ x ∈ range KK, tphi x q + (∑ i ∈ range KK, phi i q) * (coupling * pot pp q - lower)) ^ 2 -/ ring
  --> iR : Integrable (fun q => 4 / eta0 * (per q * xyz q) * (T q + W lower q * φ q) ^ 2) volume
  --> vR : ∫ (q : Pair), 4 / eta0 * (per q * xyz q) * (T q + W lower q * φ q) ^ 2 = 8 * π ^ 2 * (4 / eta0 * (exactTotal 0 + exactTotal 1 + exactTotal 2 + -lower * exactTotal 3 + coupling ^ 2 * exactTotal 4 + 2 * coupling * exactTotal 5))
  have E := fun j hj => abs_le.1 (show |exactTotal j - total j| ≤ slop from total_error F j hj)
  --> E : ∀ j < 8, -slop ≤ exactTotal j - total j ∧ exactTotal j - total j ≤ slop
  have lo := fun j hj => (E j hj).1
  --> lo : ∀ j < 8, -slop ≤ exactTotal j - total j
  have hi := fun j hj => (E j hj).2
  --> hi : ∀ j < 8, exactTotal j - total j ≤ slop
  constructor
  --> ⊢ Claim lower
  · refine (claim_iff F _).2 (temple G (O lower) η0 (gap_fact F) iR (fun q a => ?_) ?_)
    --> q : Pair;  a : Apart q
    --> ⊢ (T q + (coupling * pot pp q - lower) * φ q) ^ 2 ≤ eta0 * coul q * (4 / eta0 * (per q * xyz q) * (T q + W lower q * φ q) ^ 2)
    · refine (le_mul_of_one_le_left (sq_nonneg _) (coul_lower a)).trans_eq ?_
      --> ⊢ 4 * coul q * (per q * (xx 0 q * xx 1 q * xx 2 q)) * … = …
      simp only [xyz, W]; /-> ⊢ … = eta0 * coul q * (4 / eta0 * (per q * (xx 0 q * xx 1 q * xx 2 q)) * (T q + (coupling * pot pp q - lower) * φ q) ^ 2) -/ field_simp
    --> ⊢ ∫ (q : Pair), 4 / eta0 * (per q * xyz q) * (T q + W lower q * φ q) ^ 2 < ∫ (q : Pair), φ q * (T q + (coupling * pot pp q - lower) * φ q)
    rw [vR, vD]
    --> ⊢ 8 * π ^ 2 * (4 / eta0 * (exactTotal 0 + exactTotal 1 + exactTotal 2 + -lower * exactTotal 3 + coupling ^ 2 * exactTotal 4 + 2 * coupling * exactTotal 5)) < 8 * π ^ 2 * (exactTotal 6 + coupling * exactTotal 7)
    refine mul_lt_mul_of_pos_left (lt_of_le_of_lt ?_ (H1.trans_le ?_)) c0
    --> ⊢ 4 / eta0 * … ≤ 4 * (Numerics.residual + (3 + lower + coupling ^ 2 + 2 * coupling) * slop) / eta0
    · rw [div_mul_eq_mul_div]; gcongr 2; unfold Numerics.residual
      --> ⊢ … + 2 * coupling * exactTotal 5 ≤ total 0 + total 1 + total 2 - lower * total 3 + coupling ^ 2 * total 4 + 2 * coupling * total 5 + …
      linear_combination hi 0 (by simp) + hi 1 (by simp) + hi 2 (by simp) + lower * lo 3 (by simp) + coupling ^ 2 * hi 4 (by simp) + 2 * coupling * hi 5 (by simp)
    --> ⊢ excess - (1 + coupling) * slop ≤ exactTotal 6 + coupling * exactTotal 7
    · unfold excess; /-> ⊢ total 6 + coupling * total 7 - (1 + coupling) * slop ≤ exactTotal 6 + coupling * exactTotal 7 -/ linear_combination lo 6 (by simp) + coupling * lo 7 (by simp)
  --> ⊢ ¬Claim upper
  · intro h
    --> h : Claim upper  ⊢ False
    have v := variational G (O upper) ((claim_iff F _).1 h)
    --> v : 0 ≤ ∫ (q : Pair), φ q * (T q + W upper q * φ q)
    simp only [show ∀ q, φ q * (T q + W upper q * φ q) = φ q * (T q + W lower q * φ q) - (upper - lower) * (φ q * φ q) from fun q => by simp only [W]; ring] at v
    --> v : 0 ≤ ∫ (q : Pair), φ q * (T q + W lower q * φ q) - (upper - lower) * (φ q * φ q)
    rw [integral_sub (iD _) (iN.const_mul _), integral_const_mul, vD] at v
    -- The kinetic energy is nonnegative, which bounds the norm from below.
    --> v : 0 ≤ 8 * π ^ 2 * (exactTotal 6 + coupling * exactTotal 7) - (upper - lower) * ∫ (a : Pair), φ a * φ a
    have k : 0 ≤ ∫ q, (φ q * (T q + (0 * pot pp q - lower) * φ q) + lower * (φ q * φ q)) := by
      refine (integral_nonneg fun q => sum_nonneg fun j _ => sum_nonneg fun _ _ => mul_nonneg ?_ (mul_self_nonneg _)).trans_eq
        ((G.2 φ G.1).2.trans (by congr 1; ext q; /-> q : Pair  ⊢ φ q * T q = φ q * (T q + (0 * pot pp q - lower) * φ q) + lower * (φ q * φ q) -/ ring))
      --> q : Pair;  j : Fin 3;  x✝² : j ∈ univ;  x✝¹ : Fin 3;  x✝ : x✝¹ ∈ univ  ⊢ 0 ≤ ww j
      obtain ⟨a, b, c, -⟩ := F.1
      --> a : 0 < m0;  b : 0 < m1;  c : 0 < m2
      fin_cases j <;> simp [ww, w0, w1, w2] <;> positivity
    rw [integral_add (iD _) (iN.const_mul _), integral_const_mul, vD] at k
    --> k : 0 ≤ 8 * π ^ 2 * (exactTotal 6 + 0 * exactTotal 7) + lower * ∫ (a : Pair), φ a * φ a
    have n : 8 * π ^ 2 * ((-total 6 - slop) / lower) ≤ ∫ q, φ q * φ q := by
      rw [← mul_div_assoc, div_le_iff₀ l0]; /-> ⊢ 8 * π ^ 2 * (-total 6 - slop) ≤ (∫ (q : Pair), φ q * φ q) * lower -/ linear_combination k + 8 * π ^ 2 * hi 6 (by simp)
    unfold excess at H2
    --> H2 : total 6 + coupling * total 7 + (1 + coupling) * slop < (upper - lower) * ((-total 6 - slop) / lower)
    have x : exactTotal 6 + coupling * exactTotal 7 < (upper - lower) * ((-total 6 - slop) / lower) := by
      linear_combination H2 + hi 6 (by simp) + coupling * hi 7 (by simp)
    linarith [mul_lt_mul_of_pos_left x c0, mul_le_mul_of_nonneg_left n (sub_pos.2 lu).le]

end HP
end

theorem main : Facts → Claim (11.640318325673174612815334463807929506280342352678441522738068255052450600495709351976995954600284292169871168285485662438600081539685123) ∧ ¬Claim (11.640318325673174612815334463807929506280342352678441522738068255052450600495709351976995954600284292169871168285485662438600081539773259) :=
  HP.both_bounds
```
